# A rotating condensate with three vortices: bounds proved in Lean

## Problem

I want a rigorous lower bound on the Gross–Pitaevskii energy per atom of a flat Bose–Einstein condensate in a rotating harmonic trap. In units where ħ, the atoms' mass and the trap's frequency are 1, a complex, normalised wavefunction ψ on the plane has the energy

E[ψ] = ∫ (½|∇ψ|² + ½(x² + y²)|ψ|² + (g/2)|ψ|⁴ − Ω ψ* Lψ)

in the rotating frame, where L = −i(x ∂/∂y − y ∂/∂x) is the angular momentum. The coupling is g = 50, and the trap rotates at Ω = 0.75. The bound must hold for every ψ, with any number of vortices in any arrangement. The lowest energy that I know, from my own minimisation from 600 random starts, is 2.6148521823. In that state three vortices form an equilateral triangle, 1.32 from the centre, which breaks the trap's rotational symmetry. A state with two vortices is a local minimum only about 0.01 higher.

## Result

The exact value is 2.614852182326502765436337605119418743092839618230259116481833717713180772152498… The proved lower and upper bounds agree to 569 decimal places. The bounds differ by 4.2e-571 of the upper one. The known value quoted above is only approximate.

## The claim in Lean 4

```lean
import Mathlib

open MeasureTheory

abbrev Space := EuclideanSpace ℝ (Fin 2)

/-- The strength of the atoms' repulsion, times their number. -/
noncomputable def coupling : ℝ := 50

/-- How fast the trap rotates, as a fraction of its frequency. -/
noncomputable def angularVelocity : ℝ := 0.75

/-- The derivative of `ψ` along the axis `k`, at `x`. -/
noncomputable def derivAlong (k : Fin 2) (ψ : Space → ℂ) (x : Space) : ℂ :=
  fderiv ℝ ψ x (EuclideanSpace.single k 1)

/-- The operator of angular momentum, applied to `ψ`. -/
noncomputable def angularMomentum (ψ : Space → ℂ) (x : Space) : ℂ :=
  -Complex.I * (x 0 * derivAlong 1 ψ x - x 1 * derivAlong 0 ψ x)

/-- The Gross–Pitaevskii energy per atom, in the rotating frame. -/
noncomputable def energy (ψ : Space → ℂ) : ℝ :=
  ∫ x, ((∑ k, ‖derivAlong k ψ x‖ ^ 2) / 2 + ‖x‖ ^ 2 / 2 * ‖ψ x‖ ^ 2 + coupling / 2 * ‖ψ x‖ ^ 4 -
    angularVelocity * (star (ψ x) * angularMomentum ψ x).re)

/-- Every normalised wavefunction has energy at least `bound`. -/
def Claim (bound : ℝ) : Prop :=
  ∀ ψ : Space → ℂ, ContDiff ℝ (⊤ : ℕ∞) ψ → HasCompactSupport ψ → ∫ x, ‖ψ x‖ ^ 2 = 1 →
    bound ≤ energy ψ
```

## Numerical facts

These assertions were checked in ball arithmetic. The proof assumes them, as the proposition `Facts` about exact real numbers, with their definitions in the namespace `Numerics`. A body of `...` stands for an array in the certificate.

```python
bits = 2304
g = real(50)
Om = real(0.75)

# Both of these are the identity. In ball arithmetic they shorten a number, which makes later steps faster.
big = real(2) ** (2304 - 68)
def low(x: Real) -> Real:
    return x + big - big
large = real(2) ** (2304 - 112)
def fine(x: Real) -> Real:
    return x + large - large

def signed(n: Nat) -> Real:
    return real(n // 2) if n % 2 == 0 else -real((n + 1) // 2)
def kron(i: Nat, j: Nat) -> Real:
    return real(1) if i == j else real(0)

# ---- Part 1: a bound for every state, which also locates the states of nearly minimal energy.
def size(i: Nat) -> Nat: ...
def param(i: Nat) -> Real: ...
M = size(0)       # low modes
M0 = size(1)      # index c stands for the angular momentum c - M0
NM = 2 * M0 + 1
NR = size(2)
NQ = size(3)      # radial quadrature nodes
LV = size(4)      # degree of the auxiliary fields
NP = size(5)
NB = size(6)
NC = size(7)
NL = size(8)
NF = size(9)
NO = size(10)     # low modes that the ground state occupies
NV = size(11)     # modes whose phase the symmetries fix
w = param(0)      # frequency of the oscillator basis
theta = param(1)
Etot = param(2)
d0 = param(3)
kap = param(4)
shift = param(5)
gm = param(6) * g  # the part of the interaction that is treated as a fixed mean field
@table(2)
def gt(t: Nat) -> Real:
    return (1 - param(6)) * g * (param(7) if t == 0 else 1 - param(7))
def wt(t: Nat) -> Real:
    return param(7) if t == 0 else 1 - param(7)
def nr(c: Nat) -> Nat: ...
def am(c: Nat) -> Nat:
    return (c - M0) + (M0 - c)
def ne(c: Nat) -> Nat:
    return (LV - am(c)) // 2 + 1
assert 0 < w and 0 <= theta and theta < 1 and Om ** 2 <= 1 and Om ** 2 <= (1 - theta) * (1 - theta * w ** 2) and Etot + d0 <= theta * w * (real(M0) + 1)
assert 0 <= gm and 0 <= gt(0) and 0 <= gt(1) and 0 < wt(0) and 0 < wt(1) and 0 <= kap and 0 <= shift and 2 * LV < NQ and NO <= M
assert all(M0 <= 2 * nr(c) + am(c) and 2 * LV < 2 * nr(c) + am(c) and 2 * LV + 2 * nr(c) + am(c) < 2 * NQ + 2 and 0 < nr(c) for c in range(NM))

# An exact interpolatory rule for the weight exp(-x).
def nodeword(q: Nat, k: Nat) -> Nat: ...
@table(NQ)
def node(q: Nat) -> Real:
    return sum(nodeword(q, k) / real(2) ** (60 * k) for k in range(size(12)))
@table(NQ, NQ)
def Mo(k: Nat, j: Nat) -> Real:
    return factorial(j) if k == 0 else (Mo(k - 1, j + 1) - node(NQ - k) * Mo(k - 1, j) if j + k < NQ else real(0))
def Nw(k: Nat, q: Nat) -> Real:
    return prod(node(q) - node(NQ - (j + 1)) for j in range(k))
@table(NQ, NQ)
def NwT(k: Nat, q: Nat) -> Real:
    return Nw(k, q)
@table(NQ)
def Wq(q: Nat) -> Real:
    return (Mo(NQ - (q + 1), 0) - sum(Wq(p) * NwT(NQ - (q + 1), p) for p in range(q))) / NwT(NQ - (q + 1), q)
assert all(0 < node(q) and NwT(NQ - (q + 1), q) != 0 for q in range(NQ))
@table(NQ)
def wq(q: Nat) -> Real:
    return fine(Wq(q) * exp(node(q)) * pi / w)
@table(NQ)
def rq(q: Nat) -> Real:
    return sqrt(node(q) / w)

# Oscillator eigenfunctions of frequency w (h = 0) and w / 2 (h = 1) at the nodes.
def fr(h: Nat) -> Real:
    return w if h == 0 else w / 2
@table(M0 + 1, NR + 1)
def bq(m: Nat, n: Nat) -> Real:
    return sqrt(n * (n + m))
@table(2, NQ)
def xq(h: Nat, q: Nat) -> Real:
    return fr(h) * rq(q) ** 2
@table(2, M0 + 1, NQ, NR)
def lagt(h: Nat, m: Nat, q: Nat, n: Nat) -> Real:
    return 1 / sqrt(factorial(m)) if n == 0 else ((xq(h, q) - (2 * (n - 1) + m + 1)) * lagt(h, m, q, n - 1) - bq(m, n - 1) * lagt(h, m, q, n - 1 - 1)) / bq(m, n)
@table(2, M0 + 1, NQ)
def pref(h: Nat, m: Nat, q: Nat) -> Real:
    return rq(q) ** m * sqrt(fr(h) ** (m + 1) / pi) * exp(-(fr(h) / 2) * rq(q) ** 2)
@table(2, M0 + 1, NQ, NR)
def hv(h: Nat, m: Nat, q: Nat, n: Nat) -> Real:
    return fine(pref(h, m, q) * lagt(h, m, q, n))

# The one-body operator, with the mean field gm * s^2 and a correction for what the basis leaves out.
def scoef(n: Nat) -> Real: ...
def zeta(c: Nat, n: Nat) -> Real: ...
def ns(c: Nat) -> Nat: ...
@table(NQ)
def sv(q: Nat) -> Real:
    return sum(scoef(n) * hv(1, am(M0), q, n) for n in range(ne(M0)))
@table(NM, NR, NR)
def So(c: Nat, p: Nat, n: Nat) -> Real:
    return fine(sum(wq(q) * (sv(q) * hv(1, am(c), q, p)) * hv(0, am(c), q, n) for q in range(NQ))) if p < ns(c) else real(0)
def lev(c: Nat, n: Nat) -> Real:
    return 2 * real(n) + am(c) + 1
def Jm(c: Nat, n: Nat, k: Nat) -> Real:
    return (w * lev(c, n) - Om * (real(c) - M0)) * kron(n, k) + (1 - w ** 2) / (2 * w) * (bq(am(c), n + 1) * kron(n + 1, k) + lev(c, n) * kron(n, k) + bq(am(c), n) * kron(n - 1, k))
@table(NM)
def gam(c: Nat) -> Real:
    return sum(zeta(c, n) * Jm(c, n, k) * zeta(c, k) for n in range(nr(c)) for k in range(nr(c))) - sum(theta * w * lev(c, n) * zeta(c, n) ** 2 for n in range(nr(c)))
@table(NM, NR, NR)
def Jt(c: Nat, n: Nat, k: Nat) -> Real:
    return fine(Jm(c, n, k) - gam(c) * (kron(nr(c) - 1, n) * kron(nr(c) - 1, k)) - (Etot + d0) * kron(n, k) + gm * sum(So(c, p, n) * So(c, p, k) for p in range(ns(c))))
assert all(zeta(c, nr(c) - 1) == 1 and all(2 * p + am(c) + LV < 2 * nr(c) + am(c) and 2 * p + am(c) + LV + 2 * nr(c) + am(c) < 2 * NQ + 2 for p in range(ns(c))) for c in range(NM))

# New coordinates x, with coefficients = x G. Low mode l is x(ml(l), la(l)), and the others are the middle modes.
def ml(l: Nat) -> Nat: ...
def la(l: Nat) -> Nat: ...
def Glow(c: Nat, a: Nat, n: Nat) -> Real: ...
def Gmid(k: Nat, c: Nat, a: Nat, n: Nat) -> Nat: ...
def Gc(c: Nat, a: Nat, b: Nat) -> Real: ...
def Gs(c: Nat, a: Nat) -> Real: ...
def Lin(l: Nat, a: Nat) -> Real: ...
def dd(c: Nat, a: Nat) -> Real: ...
def kl(l: Nat) -> Real: ...
@table(NM, NR, NR)
def G(c: Nat, a: Nat, n: Nat) -> Real:
    return Gs(c, a) * (param(8) * signed(Gmid(0, c, a, n) + 256 * Gmid(1, c, a, n)) + sum(Gc(c, a, b) * Glow(c, b, n) for b in range(NL)))
@table(NM, NR, NR)
def GJ(c: Nat, b: Nat, n: Nat) -> Real:
    return fine(sum(Jt(c, n, k) * G(c, b, k) for k in range(nr(c))))
@table(NM, NR, NR)
def Hx(c: Nat, a: Nat, b: Nat) -> Real:
    return sum(G(c, a, n) * GJ(c, b, n) for n in range(nr(c))) + d0 * kron(a, b)
@table(NM, NR)
def mid(c: Nat, a: Nat) -> Real:
    return 1 - sum(kron(ml(l), c) * kron(la(l), a) for l in range(M))
assert all(ml(l) < NM and la(l) < nr(ml(l)) and am(ml(l)) <= LV and 0 <= d0 + kl(l) for l in range(M)) and 0 <= d0
assert all(0 <= mid(c, a) and all(0 < dd(c, a) + kl(l) for l in range(M)) for c in range(NM) for a in range(nr(c)))
assert all(psd(nr(c), lambda a, b: sum(G(c, a, n) * G(c, b, n) for n in range(nr(c))) - kron(a, b)) for c in range(NM))
assert all(psd(nr(c), lambda a, b: Hx(c, a, b) - sum(kron(ml(l), c) * (kron(la(l), a) * (kl(l) * kron(la(l), b))) for l in range(M))) for c in range(NM))
assert all(psd(nr(c), lambda a, b: Hx(c, a, b) - mid(c, a) * dd(c, a) * kron(a, b) - sum(kron(ml(l), c) * (kron(la(l), a) * (2 * Lin(l, b))) for l in range(M))) for c in range(NM))

# Blocks of pairs of low modes with one total angular momentum: conj(u_j) u_k for t = 0, and u_j u_k for t = 1.
def nb(t: Nat) -> Nat: ...
def c0(t: Nat) -> Nat: ...
def cnt(t: Nat, b: Nat) -> Nat: ...
def pj(t: Nat, b: Nat, a: Nat) -> Nat: ...
def pk(t: Nat, b: Nat, a: Nat) -> Nat: ...
def pos(t: Nat, j: Nat, k: Nat) -> Nat: ...
def sm(t: Nat, i: Nat) -> Nat:
    return ml(i) if t == 0 else 2 * M0 - ml(i)
def blk(t: Nat, j: Nat, k: Nat) -> Nat:
    return ml(k) + M0 - sm(t, j) - c0(t)
def col(t: Nat, b: Nat, i: Nat) -> Nat:
    return c0(t) + b + sm(t, i) - M0
assert all(blk(t, j, k) + c0(t) + sm(t, j) == ml(k) + M0 and blk(t, j, k) < nb(t) and pos(t, j, k) < cnt(t, blk(t, j, k)) and pj(t, blk(t, j, k), pos(t, j, k)) == j and pk(t, blk(t, j, k), pos(t, j, k)) == k for t in range(2) for j in range(M) for k in range(M))
assert all(pj(t, b, a) < M and pk(t, b, a) < M and blk(t, pj(t, b, a), pk(t, b, a)) == b and pos(t, pj(t, b, a), pk(t, b, a)) == a for t in range(2) for b in range(nb(t)) for a in range(cnt(t, b)))
assert all(am(c0(t) + b) <= LV and all(col(t, b, i) + M0 == c0(t) + b + sm(t, i) and col(t, b, i) < NM for i in range(M)) for t in range(2) for b in range(nb(t)))

# The filtered low modes e_i, the pair fields V_p, and the overlaps of e_i V_p with all modes.
def ecoef(i: Nat, n: Nat) -> Real: ...
def np(t: Nat, b: Nat) -> Nat: ...
def Vfirst(t: Nat, b: Nat, n: Nat) -> Real: ...
def Vrest(k: Nat, t: Nat, b: Nat, p: Nat, n: Nat) -> Nat: ...
def Vc(t: Nat, b: Nat, p: Nat, n: Nat) -> Real:
    return Vfirst(t, b, n) if p == 0 else signed(Vrest(0, t, b, p, n) + 256 * Vrest(1, t, b, p, n)) / 8192
@table(M, NQ)
def ev(i: Nat, q: Nat) -> Real:
    return fine(sum(ecoef(i, n) * hv(1, am(ml(i)), q, n) for n in range(ne(ml(i)))))
@table(2, NB, NP, NQ)
def Vv(t: Nat, b: Nat, p: Nat, q: Nat) -> Real:
    return fine(sum(Vc(t, b, p, n) * hv(1, am(c0(t) + b), q, n) for n in range(ne(c0(t) + b))))
@table(2, NB, NP, NP)
def VG(t: Nat, b: Nat, p: Nat, r: Nat) -> Real:
    return sum(Vc(t, b, p, n) * Vc(t, b, r, n) for n in range(ne(c0(t) + b)))
@table(NM if 0 < M else 0, NR, NQ)
def Gv(c: Nat, a: Nat, q: Nat) -> Real:
    return low(wq(q) * sum(G(c, a, n) * hv(0, am(c), q, n) for n in range(nr(c))))
@table(2, NB, M, NP, NQ)
def eV(t: Nat, b: Nat, i: Nat, p: Nat, q: Nat) -> Real:
    return low(ev(i, q) * Vv(t, b, p, q)) if p < np(t, b) else real(0)
@table(2, NB, M, NR, NP)
def Bo(t: Nat, b: Nat, i: Nat, a: Nat, p: Nat) -> Real:
    c = col(t, b, i)
    return low(sum(eV(t, b, i, p, q) * Gv(c, a, q) for q in range(NQ))) if p < np(t, b) and a < nr(c) else real(0)

# The dual fields chi, the cubic terms Tc, and the share Sh of them that each pair carries. Any choice of chi and S0 is valid.
def sc(i: Nat) -> Real: ...
def occ(i: Nat) -> Real: ...
def chiq(e: Nat, t: Nat, p: Nat, j: Nat, k: Nat) -> Nat: ...
def chistep(t: Nat, j: Nat, k: Nat) -> Real: ...
def Aq(e: Nat, f: Nat, i: Nat, j: Nat, k: Nat) -> Nat: ...
def Aexp(i: Nat, j: Nat, k: Nat) -> Nat: ...
def Uq(e: Nat, c: Nat, f: Nat, a: Nat) -> Nat: ...
def Uexp(c: Nat) -> Nat: ...
@table(100)
def half(n: Nat) -> Real:
    return 1 / real(2) ** n
@table(NM, NF, NR)
def U(c: Nat, f: Nat, a: Nat) -> Real:
    return low(half(Uexp(c)) * signed(sum(Uq(e, c, f, a) * 256 ** e for e in range(4))) * sqrt(dd(c, a) + param(9)))
@table(2, NB, NP, NP)
def VG2(t: Nat, b: Nat, p: Nat, r: Nat) -> Real:
    return kron(p, r) + sum((VG(t, b, p, n) - kron(p, n)) * (VG(t, b, n, r) - kron(n, r)) for n in range(np(t, b)))
@table(2, NB, NP, NP)
def VGi(t: Nat, b: Nat, p: Nat, r: Nat) -> Real:
    return low(sum((2 * kron(p, n) - VG(t, b, p, n)) * VG2(t, b, n, r) for n in range(np(t, b))))
@table(2, M, M, NP)
def chi0(t: Nat, j: Nat, k: Nat, p: Nat) -> Real:
    b = blk(t, j, k)
    return low(gt(t) * sum(VGi(t, b, p, r) * Bo(t, b, j, la(k), r) for r in range(np(t, b))))
@table(2, M, M, NP)
def chi(t: Nat, j: Nat, k: Nat, p: Nat) -> Real:
    b = blk(t, j, k)
    j1 = j if t == 0 else min(j, k)
    k1 = k if t == 0 else max(j, k)
    return low(sum(VGi(t, b, p, r) * (Bo(t, b, j, la(k), r) + (Bo(t, b, j, la(k), r) if t == 0 else Bo(t, b, k, la(j), r))) for r in range(np(t, b))) / 2 + chistep(t, j1, k1) * signed(sum(chiq(e, t, p, j1, k1) * 256 ** e for e in range(4))))
def CB(t: Nat, i: Nat, j: Nat, k: Nat, a: Nat) -> Real:
    b = blk(t, j, k)
    return gt(t) * sum(chi(t, j, k, p) * Bo(t, b, i, a, p) for p in range(np(t, b)))
def Tc(i: Nat, j: Nat, k: Nat, a: Nat) -> Real:
    return kron(i, j) * Lin(k, a) + CB(0, i, j, k, a) + CB(1, j, i, k, a)
def CB0(t: Nat, i: Nat, j: Nat, k: Nat, a: Nat) -> Real:
    b = blk(t, j, k)
    return sum(chi0(t, j, k, p) * Bo(t, b, i, a, p) for p in range(np(t, b)))
def T0(i: Nat, j: Nat, k: Nat, a: Nat) -> Real:
    return kron(i, j) * Lin(k, a) + CB0(0, i, j, k, a) + CB0(1, j, i, k, a)
def pull(i: Nat, j: Nat, k: Nat) -> Real:
    return occ(i) if i < NO or NO <= max(j, k) else real(0)
@table(M, M, M)
def share(i: Nat, j: Nat, k: Nat) -> Real:
    return low(wt(0) * pull(i, j, k) / (wt(0) * (pull(i, j, k) + pull(k, j, i)) + wt(1) * pull(j, i, k)))
@table(M, M, M, NF)
def Av(i: Nat, j: Nat, k: Nat, f: Nat) -> Real:
    return half(Aexp(i, j, k)) * signed(sum(Aq(e, f, i, j, k) * 256 ** e for e in range(5)))
@table(M, M, NP)
def chi1(j: Nat, k: Nat, p: Nat) -> Real:
    return low(gt(0) * chi(0, j, k, p) - chi0(0, j, k, p))
@table(M, M, M, NR)
def S0(j: Nat, k: Nat, i: Nat, a: Nat) -> Real:
    b = blk(0, j, k)
    c = col(0, b, i)
    return low(share(i, j, k) * (T0(i, j, k, a) + T0(k, j, i, a)) + sum(Av(i, j, k, f) * U(c, f, a) for f in range(NF)) + sum(chi1(j, k, p) * Bo(0, b, i, a, p) for p in range(np(0, b)))) if a < nr(c) else real(0)
def Sh(t: Nat, i: Nat, j: Nat, k: Nat, a: Nat) -> Real:
    return S0(j, k, i, a) if t == 0 else (Tc(j, i, k, a) + Tc(k, i, j, a) - S0(i, k, j, a) - S0(i, j, k, a)) / 2
@table(2, M, NM, NR)
def isq(t: Nat, i: Nat, c: Nat, a: Nat) -> Real:
    return fine(sqrt(mid(c, a) / (wt(t) * (dd(c, a) + kl(i)))))
@table(2, M, M, M, NR)
def Sw(t: Nat, j: Nat, k: Nat, i: Nat, a: Nat) -> Real:
    c = col(t, blk(t, j, k), i)
    return low(isq(t, i, c, a) * Sh(t, i, j, k, a)) if a < nr(c) else real(0)
@table(2, M, M, NP)
def chiG(t: Nat, j: Nat, k: Nat, p: Nat) -> Real:
    return low(sum(VG(t, blk(t, j, k), p, r) * chi(t, j, k, r) for r in range(np(t, blk(t, j, k)))))
def cost(t: Nat, j: Nat, k: Nat, i: Nat, l: Nat) -> Real:
    return sum(Sw(t, j, k, h, a) * Sw(t, i, l, h, a) for h in range(M) for a in range(nr(col(t, blk(t, j, k), h))))
@table(2, M, M, NC)
def costT(t: Nat, j: Nat, k: Nat, a: Nat) -> Real:
    i = pj(t, blk(t, j, k), a)
    l = pk(t, blk(t, j, k), a)
    return cost(t, j, k, i, l) if a <= pos(t, j, k) and (t == 0 or (j <= k and i <= l)) else real(0)
def costS(t: Nat, j: Nat, k: Nat, i: Nat, l: Nat) -> Real:
    return costT(t, j, k, pos(t, i, l)) if pos(t, i, l) <= pos(t, j, k) else costT(t, i, l, pos(t, j, k))
def loss(t: Nat, j: Nat, k: Nat, i: Nat, l: Nat) -> Real:
    return (costS(t, j, k, i, l) if t == 0 else costS(t, min(j, k), max(j, k), min(i, l), max(i, l))) + gt(t) * sum(chi(t, j, k, p) * chiG(t, i, l, p) for p in range(np(t, blk(t, j, k))))

# Quadrics that vanish on the ground state's orbit. Multiples of their squares are set aside.
def kc(p: Nat) -> Real: ...
def cl(p: Nat) -> Real: ...
def cp(p: Nat) -> Nat: ...
def cq(p: Nat) -> Nat: ...
def cb(p: Nat) -> Nat: ...
@table(NO, M, M)
def cv(p: Nat, j: Nat, k: Nat) -> Real:
    return kron(p, j) * kron(p, k) - cl(p) * kron(j, k) if p < NV else kron(0, j) * kron(p, k) - cl(p) * (kron(cq(p), j) * kron(cp(p), k))
assert all(0 <= kc(p) and all(blk(0, j, k) == cb(p) or cv(p, j, k) == 0 for j in range(M) for k in range(M)) for p in range(NO))

# The quartic form that remains, and its Gram matrices. Any choice of Dg is valid.
def Dq(e: Nat, n: Nat) -> Nat: ...
def Dexp(n: Nat) -> Nat: ...
def Dbase(t: Nat, b: Nat) -> Nat: ...
def Dpos(t: Nat, j: Nat, k: Nat) -> Nat: ...
def Dg(t: Nat, j: Nat, k: Nat, i: Nat, l: Nat) -> Real:
    a = max(Dpos(t, j, k), Dpos(t, i, l))
    n = Dbase(t, blk(t, j, k)) + a * (a + 1) // 2 + min(Dpos(t, j, k), Dpos(t, i, l))
    return half(Dexp(n)) * signed(sum(Dq(e, n) * 256 ** e for e in range(8))) * sc(j) * sc(k) * sc(i) * sc(l) + t * (kron(j, i) * kron(k, l) - kron(j, l) * kron(k, i))
def Cf(j: Nat, k: Nat, i: Nat, l: Nat) -> Real:
    return 2 * Tc(i, j, k, la(l)) - (gt(0) + gt(1)) / 2 * sum(wq(q) * (ev(j, q) * ev(k, q)) * (ev(i, q) * ev(l, q)) for q in range(NQ)) - (loss(0, j, k, i, l) + Dg(0, j, k, i, l)) - (loss(1, k, i, j, l) + Dg(1, k, i, j, l)) - sum(kc(p) * (cv(p, j, k) * cv(p, i, l)) for p in range(NO)) + (shift + (kap if j < NO else real(0))) * kron(j, k) * kron(i, l)
@table(M, M, NC)
def Ct(j: Nat, k: Nat, a: Nat) -> Real:
    return fine(Cf(j, k, pj(0, blk(0, j, k), a), pk(0, blk(0, j, k), a))) if a < cnt(0, blk(0, j, k)) else real(0)
def C2(j: Nat, k: Nat, i: Nat, l: Nat) -> Real:
    return Ct(j, k, pos(0, i, l)) + Ct(k, j, pos(0, l, i))
def C4(j: Nat, k: Nat, i: Nat, l: Nat) -> Real:
    return C2(j, k, i, l) + C2(j, i, k, l)
def C8(j: Nat, k: Nat, i: Nat, l: Nat) -> Real:
    return C4(j, k, i, l) + C4(l, k, i, j)
def Gram(t: Nat, j: Nat, k: Nat, i: Nat, l: Nat) -> Real:
    return Dg(t, j, k, i, l) + 1 / 16 * (C8(j, k, i, l) if t == 0 else C8(i, j, k, l))
assert all(psd(cnt(t, b), lambda x, y: Gram(t, pj(t, b, x), pk(t, b, x), pj(t, b, y), pk(t, b, y))) for t in range(2) for b in range(nb(t)))
Elow = show(Etot - gm / 2 * sum(wq(q) * (sv(q) * sv(q)) * (sv(q) * sv(q)) for q in range(NQ)) - kap - shift)

# ---- Part 2: a very accurate stationary state, as a polynomial on the sphere r = aa tan(theta / 2).
def hsize(i: Nat) -> Nat: ...
def hparam(i: Nat) -> Real: ...
aa = hparam(0)
step = hsize(0)   # component j has angular momentum hsize(1) - hsize(2) + step * j
HL = hsize(3)     # degree on the sphere
T0n = hsize(4)    # radices of the polar Fourier transform
T1 = hsize(5)
T2 = hsize(6)
T3 = hsize(7)
T4 = hsize(8)
TJ = hsize(9)
F0 = hsize(10)    # radices of the azimuthal Fourier transform
F1 = hsize(11)
F2 = hsize(12)
F3 = hsize(13)
F4 = hsize(14)
FJ = hsize(15)
FO = 0
NT = T0n * (T1 * T2 * T3 * T4)
NA = F0 * (F1 * F2 * F3 * F4)
HW = F1 * F2 * F3 * F4 * FJ
def hm(j: Nat) -> Nat:
    return (hsize(1) + step * j - hsize(2)) + (hsize(2) - (hsize(1) + step * j))
assert 0 < aa and 0 < step and 4 * HL + 6 < NT and 6 * HL + 10 < 2 * NT and 3 * HW < 2 * NA

# Decompress the coefficients of the spherical harmonics, and turn them into Chebyshev coefficients. The proof doesn't depend on how.
def csize(i: Nat) -> Nat: ...
def word(i: Nat) -> Nat: ...
def width(i: Nat) -> Nat: ...
def scale(i: Nat) -> Nat: ...
def rowstart(j: Nat) -> Nat: ...
def hlen(j: Nat) -> Nat: ...
def group(j: Nat) -> Nat: ...
def rowweight(j: Nat) -> Nat: ...
def segment(n: Nat) -> Nat: ...
def recur(a: Nat, b: Nat, k: Nat) -> Nat: ...
def top(j: Nat, k: Nat) -> Nat: ...
@table(csize(0))
def start(i: Nat) -> Nat:
    return 0 if i == 0 else start(i - 1) + 8 * width(i - 1)
@table(csize(4))
def two(n: Nat) -> Real:
    return real(2) ** n
# Left out here: 121 repetitive lines, which define literal0, literal64, literal128, literal192, literal256, literal320, literal384, literal448, literal512, literal576, literal640, literal704 and more.

def literal(i: Nat) -> Real:
    return (((((literal0(i) if i<64 else (literal64(i) if i<128 else literal128(i))) if i<192 else ((literal192(i) if i<256 else literal256(i)) if i<320 else (literal320(i) if i<384 else literal384(i)))) if i<448 else (((literal448(i) if i<512 else literal512(i)) if i<576 else (literal576(i) if i<640 else literal640(i))) if i<704 else ((literal704(i) if i<768 else literal768(i)) if i<832 else (literal832(i) if i<896 else literal896(i))))) if i<960 else (((literal960(i) if i<1024 else (literal1024(i) if i<1088 else literal1088(i))) if i<1152 else ((literal1152(i) if i<1216 else literal1216(i)) if i<1280 else (literal1280(i) if i<1344 else literal1344(i)))) if i<1408 else (((literal1408(i) if i<1472 else literal1472(i)) if i<1536 else (literal1536(i) if i<1600 else literal1600(i))) if i<1664 else ((literal1664(i) if i<1728 else literal1728(i)) if i<1792 else (literal1792(i) if i<1856 else literal1856(i)))))) if i<1920 else ((((literal1920(i) if i<1984 else (literal1984(i) if i<2048 else literal2048(i))) if i<2112 else ((literal2112(i) if i<2176 else literal2176(i)) if i<2240 else (literal2240(i) if i<2304 else literal2304(i)))) if i<2368 else (((literal2368(i) if i<2432 else literal2432(i)) if i<2496 else (literal2496(i) if i<2560 else literal2560(i))) if i<2624 else ((literal2624(i) if i<2688 else literal2688(i)) if i<2752 else (literal2752(i) if i<2816 else literal2816(i))))) if i<2880 else (((literal2880(i) if i<2944 else (literal2944(i) if i<3008 else literal3008(i))) if i<3072 else ((literal3072(i) if i<3136 else literal3136(i)) if i<3200 else (literal3200(i) if i<3264 else literal3264(i)))) if i<3328 else (((literal3328(i) if i<3392 else literal3392(i)) if i<3456 else (literal3456(i) if i<3520 else literal3520(i))) if i<3584 else ((literal3584(i) if i<3648 else literal3648(i)) if i<3712 else (literal3712(i) if i<3776 else literal3776(i)))))))
def lowword(n: Nat, y: Real) -> Nat:
    return 0 if n == 0 else (lowword(n - 1, y) if y < two(n - 1) else (2 ** (n - 1) if n <= 32 else 0) + lowword(n - 1, y - two(n - 1)))
@table(csize(7))
def stream(i: Nat) -> Nat:
    k = (i - csize(5)) % csize(6)
    return word(i) if i < csize(5) else lowword(32 * (csize(6) - k), literal((i - csize(5)) // csize(6)) / two(32 * k))
def chunk(o: Nat, n: Nat) -> Nat:
    return (stream(o // 32) + 4294967296 * stream(o // 32 + 1)) // 2 ** (o % 32) % 2 ** min(n, 32)
def unpack(i: Nat) -> Real:
    b = width(i // 8)
    o = start(i // 8) + b * (i % 8)
    return sum(chunk(o + 32 * e, b - 32 * e) * two(32 * e) for e in range((b + 31) // 32)) - two(b - 1)
@table(csize(1))
def tap(i: Nat) -> Real:
    return unpack(i) / two(scale(i))
@table(csize(2), csize(3))
def surprise(j: Nat, n: Nat) -> Real:
    return unpack(rowstart(j) + n) if n < hlen(j) else real(0)
def fraction(n: Nat, y: Real) -> Real:
    return y if n == 0 else (fraction(n - 1, y) if y < two(n - 1) else fraction(n - 1, y - two(n - 1)))
def whole(n: Nat, y: Real) -> Real:
    return y - fraction(n + 1, y + two(n))
@table(csize(2), csize(3))
def harmonic(j: Nat, n: Nat) -> Real:
    i = recur(group(j), segment(n), 0)
    p = recur(group(j), segment(n), 1)
    return surprise(j, n) + whole(top(j, n // 32), sum(tap(i + (49 * a + 7 * b + c)) * harmonic(j, n - 1 - (49 * a + 7 * b + c)) for a in range((p + 48) // 49) for b in range(min(7, (p - 49 * a + 6) // 7)) for c in range(min(7, p - 49 * a - 7 * b)))) if 0 < n and n < hlen(j) else surprise(j, n)
@table(2 * HL + 1)
def fac(n: Nat) -> Real:
    return real(1) if n == 0 else n * fac(n - 1)
@table(csize(2), csize(3))
def geg(j: Nat, n: Nat) -> Real:
    return harmonic(j, n) / (two(hsize(16)) * sqrt(fac(n + 2 * hm(j)) / (fac(n) * fac(2 * hm(j))) * ((n + hm(j) + 10) ** 3 * rowweight(j)))) if n < hlen(j) else real(0)
def horner(r: Nat, j: Nat, m: Nat, n: Nat, k: Nat) -> Real:
    return real(0) if r == 0 else geg(j, n + 2 * k) + horner(r - 1, j, m, n, k + 1) * ((2 * (m + k) + 1) * (2 * (m + n + k) + 1)) / (4 * (k + 1) * (n + k + 1))
def cheb(j: Nat, n: Nat) -> Real:
    m = hm(j)
    return fac(2 * (m + n)) * fac(m) / (fac(2 * m) * fac(m + n) * fac(n) * real(4) ** n) * horner((hlen(j) + 1 - n) // 2, j, m, n, 0) if j < csize(2) and n < hlen(j) else real(0)
def kabs(i: Nat) -> Nat:
    return (i - T1 * T2 * T3 * T4 * TJ) + (T1 * T2 * T3 * T4 * TJ - i)
@table(HW, T1 * T2 * T3 * T4 * (2 * TJ + 1))
def bco(j: Nat, i: Nat) -> Real:
    return ((1 if i % T1 == 0 else 2) * cheb(j, kabs(i)) if 2 * (i % T1) < T1 else real(0)) if kabs(i) + hm(j) <= HL else real(0)
@table(3, T1 * T2 * T3 * T4 * (2 * TJ + 1))
def kpow(d: Nat, i: Nat) -> Real:
    return (real(i) - T1 * T2 * T3 * T4 * TJ) ** d

# Exact quadrature, with the state evaluated by fast Fourier transforms. The index h = 0, 1 picks the real or imaginary part.
def ang(n: Nat, q: Nat) -> Real:
    return pi * (4 * q + 1) / (2 * n)
def tw(h: Nat, k: Real, x: Real) -> Real:
    return cos(k * x) if h == 0 else (sin(k * x) if h == 1 else -sin(k * x))
assert all(sin(ang(NT, q)) != 0 for q in range(NT))
@table(4 * NT)
def ctab(k: Nat) -> Real:
    return cos(pi * k / (2 * NT))
@table(NT)
def fejer(l: Nat) -> Real:
    return (2 - kron(l, 0)) * (2 / (1 - real(l) ** 2) if l % 2 == 0 else real(0))
@table(NT)
def wth(q: Nat) -> Real:
    return sum(fejer(l) * ctab(l * (4 * q + 1) % (4 * NT)) for l in range(NT)) / NT
def sectorN(q: Nat) -> Real:
    @table(2, 1, 2 * TJ + 1)
    def e0(h: Nat, p: Nat, b: Nat) -> Real:
        return tw(h, real(T1 * T2 * T3 * T4) * (real(b) - TJ), ang(NT, q + T0n * p))
    @table(3, 1 * T4, T4)
    def e1(h: Nat, p: Nat, b: Nat) -> Real:
        return tw(h, T1 * T2 * T3 * b, ang(NT, q + T0n * p))
    @table(3, 1 * T4 * T3, T3)
    def e2(h: Nat, p: Nat, b: Nat) -> Real:
        return tw(h, T1 * T2 * b, ang(NT, q + T0n * p))
    @table(3, 1 * T4 * T3 * T2, T2)
    def e3(h: Nat, p: Nat, b: Nat) -> Real:
        return tw(h, T1 * b, ang(NT, q + T0n * p))
    @table(3, 1 * T4 * T3 * T2 * T1, T1)
    def e4(h: Nat, p: Nat, b: Nat) -> Real:
        return tw(h, 1 * b, ang(NT, q + T0n * p))
    @table(HW, 2, 1, T1 * T2 * T3 * T4)
    def t0(j: Nat, h: Nat, p: Nat, a: Nat) -> Real:
        return sum(bco(j, a + T1 * T2 * T3 * T4 * b) * e0(h, p, b) for b in range(2 * TJ + 1))
    @table(HW, 2, 1 * T4, T1 * T2 * T3)
    def t1(j: Nat, h: Nat, p: Nat, a: Nat) -> Real:
        return sum(t0(j, h, p % 1, a + T1 * T2 * T3 * b) * e1(0, p, b) + t0(j, 1 - h, p % 1, a + T1 * T2 * T3 * b) * e1(2 - h, p, b) for b in range(T4))
    @table(HW, 2, 1 * T4 * T3, T1 * T2)
    def t2(j: Nat, h: Nat, p: Nat, a: Nat) -> Real:
        return sum(t1(j, h, p % (1 * T4), a + T1 * T2 * b) * e2(0, p, b) + t1(j, 1 - h, p % (1 * T4), a + T1 * T2 * b) * e2(2 - h, p, b) for b in range(T3))
    @table(HW, 2, 1 * T4 * T3 * T2, T1)
    def t3(j: Nat, h: Nat, p: Nat, a: Nat) -> Real:
        return sum(t2(j, h, p % (1 * T4 * T3), a + T1 * b) * e3(0, p, b) + t2(j, 1 - h, p % (1 * T4 * T3), a + T1 * b) * e3(2 - h, p, b) for b in range(T2))
    def t4(j: Nat, h: Nat, p: Nat, a: Nat) -> Real:
        return sum(t3(j, h, p % (1 * T4 * T3 * T2), a + 1 * b) * e4(0, p, b) + t3(j, 1 - h, p % (1 * T4 * T3 * T2), a + 1 * b) * e4(2 - h, p, b) for b in range(T1))
    def circle(i: Nat) -> Real:
        s = sin(ang(NT, q + T0n * i))
        @table(32)
        def s1(k: Nat) -> Real:
            return s ** k
        @table(max(hm(0), hm(HW)) // 32 + 1)
        def s2(k: Nat) -> Real:
            return s ** (32 * k)
        return wth(q + T0n * i) * (2 * pi * (1 + cos(ang(NT, q + T0n * i))) ** 2 * sum((s2(hm(j) // 32) * s1(hm(j) % 32) * t4(j, 0, i, 0)) ** 2 for j in range(HW)))
    return sum(circle(i) for i in range(T1 * T2 * T3 * T4))
Norm0 = show(aa ** 2 * sum(sectorN(q) for q in range(T0n)))

# The energy. A circle on which the mean square of the residual exceeds tol adds 1000, which the assertion Eup < 1000 rules out.
def muword(k: Nat) -> Nat: ...
mu = show(sum(muword(k) / real(2) ** (48 * k) for k in range(hsize(16) // 48 + 3)))
tol = hparam(4) / real(4) ** hsize(16)
@table(2)
def huge(d: Nat) -> Real:
    return real(2) ** hsize(17 + d)
def cut(d: Nat, x: Real) -> Real:
    return x + huge(d) - huge(d)
@table(2, 2, F0, FJ)
def K0(d: Nat, h: Nat, p: Nat, b: Nat) -> Real:
    return cut(d, tw(h, real(F1 * F2 * F3 * F4) * (real(b) - FO), ang(NA, p)))
@table(2, 3, F0 * F4, F4)
def K1(d: Nat, h: Nat, p: Nat, b: Nat) -> Real:
    return cut(d, tw(h, F1 * F2 * F3 * b, ang(NA, p)))
@table(2, 3, F0 * F4 * F3, F3)
def K2(d: Nat, h: Nat, p: Nat, b: Nat) -> Real:
    return cut(d, tw(h, F1 * F2 * b, ang(NA, p)))
@table(2, 3, F0 * F4 * F3 * F2, F2)
def K3(d: Nat, h: Nat, p: Nat, b: Nat) -> Real:
    return cut(d, tw(h, F1 * b, ang(NA, p)))
@table(2, 3, F0 * F4 * F3 * F2 * F1, F1)
def K4(d: Nat, h: Nat, p: Nat, b: Nat) -> Real:
    return cut(d, tw(h, 1 * b, ang(NA, p)))
def defect(c: Real, x: Real, y: Real, bx: Real, by: Real) -> Real:
    f = cut(1, c * cut(1, x * x + y * y))
    return cut(1, bx + f * x) ** 2 + cut(1, by + f * y) ** 2
def sectorE(q: Nat) -> Real:
    @table(2, 1, 2 * TJ + 1)
    def e0(h: Nat, p: Nat, b: Nat) -> Real:
        return tw(h, real(T1 * T2 * T3 * T4) * (real(b) - TJ), ang(NT, q + T0n * p))
    @table(3, 1 * T4, T4)
    def e1(h: Nat, p: Nat, b: Nat) -> Real:
        return tw(h, T1 * T2 * T3 * b, ang(NT, q + T0n * p))
    @table(3, 1 * T4 * T3, T3)
    def e2(h: Nat, p: Nat, b: Nat) -> Real:
        return tw(h, T1 * T2 * b, ang(NT, q + T0n * p))
    @table(3, 1 * T4 * T3 * T2, T2)
    def e3(h: Nat, p: Nat, b: Nat) -> Real:
        return tw(h, T1 * b, ang(NT, q + T0n * p))
    @table(3, 1 * T4 * T3 * T2 * T1, T1)
    def e4(h: Nat, p: Nat, b: Nat) -> Real:
        return tw(h, 1 * b, ang(NT, q + T0n * p))
    @table(3, HW, 2, 1, T1 * T2 * T3 * T4)
    def t0(d: Nat, j: Nat, h: Nat, p: Nat, a: Nat) -> Real:
        return sum(bco(j, a + T1 * T2 * T3 * T4 * b) * kpow(d, a + T1 * T2 * T3 * T4 * b) * e0(h, p, b) for b in range(2 * TJ + 1))
    @table(3, HW, 2, 1 * T4, T1 * T2 * T3)
    def t1(d: Nat, j: Nat, h: Nat, p: Nat, a: Nat) -> Real:
        return sum(t0(d, j, h, p % 1, a + T1 * T2 * T3 * b) * e1(0, p, b) + t0(d, j, 1 - h, p % 1, a + T1 * T2 * T3 * b) * e1(2 - h, p, b) for b in range(T4))
    @table(3, HW, 2, 1 * T4 * T3, T1 * T2)
    def t2(d: Nat, j: Nat, h: Nat, p: Nat, a: Nat) -> Real:
        return sum(t1(d, j, h, p % (1 * T4), a + T1 * T2 * b) * e2(0, p, b) + t1(d, j, 1 - h, p % (1 * T4), a + T1 * T2 * b) * e2(2 - h, p, b) for b in range(T3))
    @table(3, HW, 2, 1 * T4 * T3 * T2, T1)
    def t3(d: Nat, j: Nat, h: Nat, p: Nat, a: Nat) -> Real:
        return sum(t2(d, j, h, p % (1 * T4 * T3), a + T1 * b) * e3(0, p, b) + t2(d, j, 1 - h, p % (1 * T4 * T3), a + T1 * b) * e3(2 - h, p, b) for b in range(T2))
    def t4(d: Nat, j: Nat, h: Nat, p: Nat, a: Nat) -> Real:
        return sum(t3(d, j, h, p % (1 * T4 * T3 * T2), a + 1 * b) * e4(0, p, b) + t3(d, j, 1 - h, p % (1 * T4 * T3 * T2), a + 1 * b) * e4(2 - h, p, b) for b in range(T1))
    def circle(i: Nat) -> Real:
        x = cos(ang(NT, q + T0n * i))
        s = sin(ang(NT, q + T0n * i))
        y = 1 + x
        c1 = y ** 2 / aa ** 2
        c2 = c1 * (2 - y) / 2
        c3 = aa ** 2 * (2 - y) / 2
        c4 = Om * y
        c5 = c1 * y / s
        c6 = c2 * y / s
        c7 = c6 * y / s
        c8 = c7 * x / s
        c9 = mu * y
        cubic = cut(1, g / Norm0 * y ** 5)
        @table(32)
        def s1(k: Nat) -> Real:
            return s ** k
        @table(max(hm(0), hm(HW)) // 32 + 1)
        def s2(k: Nat) -> Real:
            return s ** (32 * k)
        @table(HW)
        def sp(j: Nat) -> Real:
            return s2(hm(j) // 32) * s1(hm(j) % 32)
        @table(HW)
        def P(j: Nat) -> Real:  # the components of the state
            return sp(j) * t4(0, j, 0, i, 0)
        @table(HW)
        def B(j: Nat) -> Real:  # the components of the one-body Hamiltonian applied to it
            n = real(hm(j))
            return ((n + 2) * (c1 * (n + 1) - c2 * (n + 3)) + c3 - c4 * (real(hsize(1)) - hsize(2) + real(step) * j)) * P(j) + sp(j) * ((c5 * (n + 1) - c6 * (2 * (n + 3)) - c8) * t4(1, j, 1, i, 0) + c7 * t4(2, j, 0, i, 0))
        @table(2, HW)
        def v(d: Nat, j: Nat) -> Real:
            return cut(d, P(j) if d == 0 else B(j) - c9 * P(j))
        @table(2, 2, F0, F1 * F2 * F3 * F4)
        def z0(d: Nat, h: Nat, p: Nat, a: Nat) -> Real:
            return cut(d, sum(v(d, a + F1 * F2 * F3 * F4 * b) * K0(d, h, p, b) for b in range(FJ)))
        @table(2, 2, F0 * F4, F1 * F2 * F3)
        def z1(d: Nat, h: Nat, p: Nat, a: Nat) -> Real:
            return cut(d, sum(z0(d, h, p % F0, a + F1 * F2 * F3 * b) * K1(d, 0, p, b) + z0(d, 1 - h, p % F0, a + F1 * F2 * F3 * b) * K1(d, 2 - h, p, b) for b in range(F4)))
        @table(2, 2, F0 * F4 * F3, F1 * F2)
        def z2(d: Nat, h: Nat, p: Nat, a: Nat) -> Real:
            return cut(d, sum(z1(d, h, p % (F0 * F4), a + F1 * F2 * b) * K2(d, 0, p, b) + z1(d, 1 - h, p % (F0 * F4), a + F1 * F2 * b) * K2(d, 2 - h, p, b) for b in range(F3)))
        @table(2, 2, F0 * F4 * F3 * F2, F1)
        def z3(d: Nat, h: Nat, p: Nat, a: Nat) -> Real:
            return cut(d, sum(z2(d, h, p % (F0 * F4 * F3), a + F1 * b) * K3(d, 0, p, b) + z2(d, 1 - h, p % (F0 * F4 * F3), a + F1 * b) * K3(d, 2 - h, p, b) for b in range(F2)))
        @table(2, 2, F0 * F4 * F3 * F2 * F1, 1)
        def z4(d: Nat, h: Nat, p: Nat, a: Nat) -> Real:
            return cut(d, sum(z3(d, h, p % (F0 * F4 * F3 * F2), a + 1 * b) * K4(d, 0, p, b) + z3(d, 1 - h, p % (F0 * F4 * F3 * F2), a + 1 * b) * K4(d, 2 - h, p, b) for b in range(F1)))
        rest = sum(defect(cubic, cut(1, z4(0, 0, p, 0)), cut(1, z4(0, 1, p, 0)), z4(1, 0, p, 0), z4(1, 1, p, 0)) for p in range(NA)) / NA
        return aa ** 2 * wth(q + T0n * i) * (2 * pi) * (y * sum(B(j) * P(j) for j in range(HW)) / Norm0 + g / 2 * y ** 6 * sum((z4(0, 0, p, 0) ** 2 + z4(0, 1, p, 0) ** 2) ** 2 for p in range(NA)) / NA / Norm0 ** 2) + (real(0) if rest <= tol else real(1000))
    return sum(circle(i) for i in range(T1 * T2 * T3 * T4))
Eup = show(sum(sectorE(q) for q in range(T0n)))
Res0 = 4 * (aa ** 2 * (2 * pi ** 2 * tol))

# ---- Part 3: every state within sig^2 of Elow is close to the ground state's orbit, so the local argument applies.
def amp(p: Nat) -> Real: ...
def err(p: Nat) -> Real: ...
def rad(p: Nat) -> Real: ...
sig = hparam(1)
x0 = hparam(2)
cc = hparam(3)
b0 = sig ** 2 / kap
assert 0 < Norm0 and 0 < Res0 and 0 < kap and 0 < cc and x0 <= 1 / 100 and 0 < NV and NV <= NO and NV <= 2 and (NV == 1 or ml(0) != ml(1)) and Eup < 1000 and Res0 / Norm0 <= (1 / 1000) ** 2
assert all(0 < kc(p) and 0 <= rad(p) and sig ** 2 <= kc(p) * rad(p) ** 2 and 0 <= err(p) for p in range(NO))
assert all(err(p) < amp(p) and x0 <= (amp(p) - err(p)) ** 2 and rad(p) + abs(cl(p)) * b0 + abs(cl(p) - amp(p) ** 2) <= err(p) * (2 * amp(p) - err(p)) for p in range(NV))
assert all(p < NV or (cp(p) < p and cq(p) < p and rad(p) + abs(cl(p)) * (err(cq(p)) * (abs(amp(cp(p))) + err(cp(p))) + abs(amp(cq(p))) * err(cp(p))) + abs(cl(p) * amp(cq(p)) * amp(cp(p)) - amp(0) * amp(p)) + err(0) * abs(amp(p)) <= (amp(0) - err(0)) * err(p)) for p in range(NO))
assert 4 * (b0 + sum(err(p) ** 2 for p in range(NO))) < 0.97 * x0 and Eup + (2 * sqrt(Res0 / Norm0) + cc * x0 + (g / 2 + 1) * (mu + 1 / 1000 + cc) * x0 ** 2) <= Elow + sig ** 2
Ebest = Eup - show(Res0 / Norm0 / cc)
assert 2.614852182326502765436337…(577 characters) <= Ebest and Eup < 2.614852182326502765436337…(577 characters)
```

The certificate's arrays, by value or by size: size = [70, 69, 82, 162, 80, 12, 91, 222, 5, 16, 31, 2, 12]; param = [5.0, 0.017108261585235596, 2.6153521823265238, 3.359375, 0.0005, 1.5e-12, 0.0, 0.7, 0.0009765625, -1.7154911989442365]; nr: 139; nodeword: 162 × 12; scoef: 41; zeta: 139 × 82; ns: 139; ml: 70; la: 70; Glow: 139 × 5 × 82; Gmid: 2 × 139 × 82 × 82; Gc: 139 × 82 × 5; Gs: 139 × 82; Lin: 70 × 82; dd: 139 × 82; kl: 70; nb = [91, 91]; c0 = [24, 27]; Uexp: 139; sc: 70; occ: 70; kc: 31; cl: 31; cp = [0, 0, 0, 0, 0, 1, 0, 0, 1, 1, 1, 0, 1, 2, 0, 1, 2, 2, 9, 2, 2, 9, 13, 18, 13, 18, 13, 19, 21, 19, 21]; cq = [0, 0, 1, 0, 1, 0, 1, 1, 0, 2, 2, 0, 0, 1, 0, 0, 1, 1, 2, 9, 9, 13, 9, 13, 18, 19, 9, 18, 19, 21, 22]; cb: 31; Dexp: 261029; cnt: 2 × 91; ecoef: 70 × 41; np: 2 × 91; Dq: 8 × 261029; Dbase: 2 × 91; pj: 2 × 91 × 222; pk: 2 × 91 × 222; pos: 2 × 70 × 70; Vfirst: 2 × 91 × 41; chistep: 2 × 70 × 70; Aexp: 70 × 70 × 70; Dpos: 2 × 70 × 70; Uq: 4 × 139 × 16 × 82; Vrest: 2 × 2 × 91 × 12 × 41; chiq: 4 × 2 × 12 × 70 × 70; Aq: 5 × 16 × 70 × 70 × 70; amp: 31; err: 31; rad: 31; hparam = [4.875, 1.933891750455232e-06, 1.2928177008840554e-07, 4.473461368124365e-06, 258338.82315330103]; word: 4323846; width: 127646; rowstart: 663; top: 663 × 95; hlen: 663; recur: 18 × 37 × 2; group: 663; scale: 39709; segment: 3029; csize = [127646, 39709, 663, 3029, 2048, 4323846, 64, 4567120]; rowweight: 663; hsize = [3, 0, 990, 3040, 36, 11, 2, 4, 4, 9, 11, 2, 3, 4, 4, 7, 970, 324, 1284]; muword: 23.

The calls to `show` printed:

```text
[2.614852182325023777778499 +/- 3.87e-25]
[1.000000000000000000000000 +/- 1e-29]
[3.514496801882997194142809 +/- 1.31e-25]
[2.614852182326502765436338 +/- 3.95e-25]
[1.088161534540483089339598e-570 +/- 4.42e-595]
```

## Proof

Comments that start with `-->` or `/->` are Lean's own output: what is new in the first goal and its hypotheses before the next tactic, apart from very long entries. In them, … is a subterm that hasn't changed since that goal or hypothesis was last shown.

```lean
/-! # Smooth decaying functions on the plane, and the energy as norms in L² -/
noncomputable section
namespace GP
open MeasureTheory Complex ComplexConjugate Finset Filter Topology
open scoped ContDiff

def D (v : ℂ) (f : ℂ → ℂ) (z : ℂ) : ℂ := fderiv ℝ f z v

def HD (f : ℂ → ℂ) (f' : ℂ → ℂ → ℂ) : Prop := Differentiable ℝ f ∧ ∀ v z, D v f z = f' v z

variable {f g : ℂ → ℂ} {f' g' : ℂ → ℂ → ℂ} {k l : ℤ}

lemma HD.eq (h : HD f f') (v : ℂ) : D v f = fun z => f' v z := funext (h.2 v)
lemma HD.const (c : ℂ) : HD (fun _ => c) (fun _ _ => 0) := ⟨by fun_prop, by simp [D]⟩
lemma HD.clm (L : ℂ →L[ℝ] ℂ) : HD (fun z => L z) (fun v _ => L v) := ⟨by fun_prop, by simp [D]⟩
lemma HD.add (h : HD f f') (h2 : HD g g') : HD (fun z => f z + g z) (fun v z => f' v z + g' v z) :=
  ⟨h.1.add h2.1, fun v z => by simp [← h.2, ← h2.2, D, fderiv_fun_add (h.1 z) (h2.1 z)]⟩
lemma HD.mul (h : HD f f') (h2 : HD g g') :
    HD (fun z => f z * g z) (fun v z => f' v z * g z + f z * g' v z) :=
  ⟨h.1.mul h2.1, fun v z => by simp [← h.2, ← h2.2, D, fderiv_fun_mul (h.1 z) (h2.1 z)]; /-> ⊢ f z * (fderiv ℝ g z) v + g z * (fderiv ℝ f z) v = (fderiv ℝ f z) v * g z + f z * (fderiv ℝ g z) v -/ ring⟩
lemma HD.comp (h : HD f f') (h2 : HD g g') : HD (fun z => f (g z)) (fun v z => f' (g' v z) (g z)) :=
  ⟨h.1.comp h2.1, fun v z => by
    --> ⊢ D v (fun z => f (g z)) z = (fun v z => f' (g' v z) (g z)) v z
    have := fderiv_comp z (h.1 (g z)) (h2.1 z)
    --> this : fderiv ℝ (f ∘ g) z = fderiv ℝ f (g z) ∘SL fderiv ℝ g z
    simp only [Function.comp_def] at this
    --> this : fderiv ℝ (fun x => f (g x)) z = fderiv ℝ f (g z) ∘SL fderiv ℝ g z
    simp [← h.2, ← h2.2, D, this]⟩
lemma HD.cj (h : HD f f') : HD (fun z => conj (f z)) (fun v z => conj (f' v z)) :=
  (HD.clm conjCLE.toContinuousLinearMap).comp h
lemma HD.scale (c : ℂ) : HD (fun z => c * z) (fun v _ => c * v) := HD.clm (ContinuousLinearMap.mul ℝ ℂ c)

def lin (c z : ℂ) : ℂ := c.re * z.re + c.im * z.im
def linL (a b : ℂ) : ℂ →L[ℝ] ℂ := a • (ofRealCLM.comp reCLM) + b • (ofRealCLM.comp imCLM)
lemma HD.lin (c : ℂ) : HD (lin c) (fun v _ => lin c v) := HD.clm (linL c.re c.im)
@[simp] lemma conj_lin (c z : ℂ) : conj (lin c z) = lin c z := by simp [lin]

lemma HD.radial {F F' : ℝ → ℝ} (h : ∀ t, 0 ≤ t → HasDerivAt F (F' t) t) :
    HD (fun z => (F (‖z‖ ^ 2) : ℂ)) (fun v z => 2 * GP.lin v z * F' (‖z‖ ^ 2)) := by
  have := fun z : ℂ => ofRealCLM.hasFDerivAt.comp z
    ((h (‖z‖ ^ 2) (by positivity)).comp_hasFDerivAt z (hasStrictFDerivAt_norm_sq z).hasFDerivAt)
  --> this : ∀ (z : ℂ), HasFDerivAt (⇑ofRealCLM ∘ F ∘ fun x => ‖x‖ ^ 2) (ofRealCLM ∘SL (F' (‖z‖ ^ 2) • 2 • (innerSL ℝ) z)) z
  refine ⟨fun z => (this z).differentiableAt, fun v z => ?_⟩
  --> v z : ℂ  ⊢ D v (fun z => ↑(F (‖z‖ ^ 2))) z = (fun v z => 2 * GP.lin v z * ↑(F' (‖z‖ ^ 2))) v z
  refine (congrArg (fun L => L v) (this z).fderiv).trans ?_
  --> ⊢ (ofRealCLM ∘SL (F' (‖z‖ ^ 2) • 2 • (innerSL ℝ) z)) v = (fun v z => 2 * GP.lin v z * ↑(F' (‖z‖ ^ 2))) v z
  simp [GP.lin]; /-> ⊢ ↑(F' (‖z‖ ^ 2)) * (2 * (↑v.re * ↑z.re)) + ↑(F' (‖z‖ ^ 2)) * (2 * (↑v.im * ↑z.im)) = 2 * (↑v.re * ↑z.re + ↑v.im * ↑z.im) * ↑(F' (‖z‖ ^ 2)) -/ ring

def Bd (k : ℤ) (f : ℂ → ℂ) : Prop := ∃ C, 0 ≤ C ∧ ∀ z, ‖f z‖ ≤ C * (1 + ‖z‖) ^ k

def Sm : ℕ → ℤ → (ℂ → ℂ) → Prop
  | 0, _, _ => True
  | n + 1, k, f => ContDiff ℝ ∞ f ∧ Bd k f ∧ ∀ v, Sm n k (D v f)

/-- Smooth, with all derivatives of order of growth `k`. -/
def S (k : ℤ) (f : ℂ → ℂ) : Prop := ∀ n, Sm n k f

lemma hd_of (h : ContDiff ℝ ∞ f) : HD f (fun v => D v f) := ⟨h.differentiable (by simp), fun _ _ => rfl⟩
lemma S.smooth (h : S k f) : ContDiff ℝ ∞ f := (h 1).1
lemma S.cont (h : S k f) : Continuous f := h.smooth.continuous
lemma S.bd (h : S k f) : Bd k f := (h 1).2.1
lemma S.der (h : S k f) (v : ℂ) : S k (D v f) := fun n => (h (n + 1)).2.2 v
lemma S.hd (h : S k f) : HD f (fun v => D v f) := hd_of h.smooth

lemma Sm.add {n} (h : Sm n k f) (h2 : Sm n k g) : Sm n k (fun z => f z + g z) := by
  induction n generalizing f g with
  --> h : Sm 0 k f;  h2 : Sm 0 k g  ⊢ Sm 0 k fun z => f z + g z
  | zero => trivial
  | succ n ih =>
    --> ih : ∀ {f g : ℂ → ℂ}, Sm n k f → Sm n k g → Sm n k fun z => f z + g z;  h : Sm (n + 1) k f
    --> h2 : Sm (n + 1) k g  ⊢ Sm (n + 1) k fun z => f z + g z
    obtain ⟨a, ⟨C, c0, c⟩, d⟩ := h
    --> a : ContDiff ℝ ∞ f;  d : ∀ (v : ℂ), Sm n k (D v f);  C : ℝ;  c0 : 0 ≤ C
    --> c : ∀ (z : ℂ), ‖f z‖ ≤ C * (1 + ‖z‖) ^ k
    obtain ⟨a', ⟨C', c0', c'⟩, d'⟩ := h2
    --> a' : ContDiff ℝ ∞ g;  d' : ∀ (v : ℂ), Sm n k (D v g);  C' : ℝ;  c0' : 0 ≤ C'
    --> c' : ∀ (z : ℂ), ‖g z‖ ≤ C' * (1 + ‖z‖) ^ k
    refine ⟨a.add a', ⟨C + C', by positivity, fun z => (norm_add_le _ _).trans (by linarith [c z, c' z])⟩, fun v => ?_⟩
    --> v : ℂ  ⊢ Sm n k (D v fun z => f z + g z)
    rw [((hd_of a).add (hd_of a')).eq]; /-> ⊢ Sm n k fun z => D v f z + D v g z -/ exact ih (d v) (d' v)

lemma Sm.down {n} (h : Sm (n + 1) k f) : Sm n k f := by
  induction n generalizing f with
  --> h : Sm (0 + 1) k f  ⊢ Sm 0 k f
  | zero => trivial
  --> ih : ∀ {f : ℂ → ℂ}, Sm (n + 1) k f → Sm n k f;  h : Sm (n + 1 + 1) k f  ⊢ Sm (n + 1) k f
  | succ n ih => exact ⟨h.1, h.2.1, fun v => ih (h.2.2 v)⟩

lemma Sm.mul {n j} (h : Sm n k f) (h2 : Sm n l g) (hj : k + l ≤ j) : Sm n j (fun z => f z * g z) := by
  induction n generalizing f g with
  --> h : Sm 0 k f;  h2 : Sm 0 l g  ⊢ Sm 0 j fun z => f z * g z
  | zero => trivial
  | succ n ih =>
    --> ih : ∀ {f g : ℂ → ℂ}, Sm n k f → Sm n l g → Sm n j fun z => f z * g z;  h : Sm (n + 1) k f
    --> h2 : Sm (n + 1) l g  ⊢ Sm (n + 1) j fun z => f z * g z
    have ⟨a, ⟨C, c0, c⟩, d⟩ := h
    --> a : ContDiff ℝ ∞ f;  C : ℝ;  c0 : 0 ≤ C;  c : ∀ (z : ℂ), ‖f z‖ ≤ C * (1 + ‖z‖) ^ k
    --> d : ∀ (v : ℂ), Sm n k (D v f)
    have ⟨a', ⟨C', c0', c'⟩, d'⟩ := h2
    --> a' : ContDiff ℝ ∞ g;  C' : ℝ;  c0' : 0 ≤ C';  c' : ∀ (z : ℂ), ‖g z‖ ≤ C' * (1 + ‖z‖) ^ l
    --> d' : ∀ (v : ℂ), Sm n l (D v g)
    refine ⟨a.mul a', ⟨C * C', by positivity, fun z => ?_⟩, fun v => ?_⟩
    --> z : ℂ  ⊢ ‖(fun z => f z * g z) z‖ ≤ C * C' * (1 + ‖z‖) ^ j
    · rw [norm_mul]
      --> ⊢ ‖f z‖ * ‖g z‖ ≤ C * C' * (1 + ‖z‖) ^ j
      calc _ ≤ (C * (1 + ‖z‖) ^ k) * (C' * (1 + ‖z‖) ^ l) := by gcongr; /-> ⊢ ‖f z‖ ≤ C * (1 + ‖z‖) ^ k -/ exacts [c z, c' z]
        _ = C * C' * (1 + ‖z‖) ^ (k + l) := by rw [zpow_add₀ (by positivity)]; /-> ⊢ C * (1 + ‖z‖) ^ k * (C' * (1 + ‖z‖) ^ l) = C * C' * ((1 + ‖z‖) ^ k * (1 + ‖z‖) ^ l) -/ ring
        _ ≤ _ := by gcongr; /-> ⊢ 1 ≤ 1 + ‖z‖ -/ simp
    --> v : ℂ  ⊢ Sm n j (D v fun z => f z * g z)
    rw [((hd_of a).mul (hd_of a')).eq]; /-> ⊢ Sm n j fun z => D v f z * g z + f z * D v g z -/ exact (ih (d v) h2.down).add (ih h.down (d' v))

lemma S.add (h : S k f) (h2 : S k g) : S k (fun z => f z + g z) := fun n => (h n).add (h2 n)
lemma S.mul {j} (h : S k f) (h2 : S l g) (hj : k + l ≤ j := by omega) : S j (fun z => f z * g z) :=
  fun n => (h n).mul (h2 n) hj
lemma S.compact (h : ContDiff ℝ ∞ f) (hc : HasCompactSupport f) : S k f := by
  intro n
  --> n : ℕ  ⊢ Sm n k f
  induction n generalizing f with
  --> ⊢ Sm 0 k f
  | zero => trivial
  | succ n ih =>
    --> ih : ∀ {f : ℂ → ℂ}, ContDiff ℝ ∞ f → HasCompactSupport f → Sm n k f  ⊢ Sm (n + 1) k f
    refine ⟨h, ?_, fun v => ih ((h.fderiv_right (by simp)).clm_apply contDiff_const) (hc.fderiv_apply ℝ v)⟩
    --> ⊢ Bd k f
    have c : Continuous fun z : ℂ => ‖f z‖ * ((1 + ‖z‖) ^ k)⁻¹ :=
      h.continuous.norm.mul ((Continuous.zpow₀ (by fun_prop) _ fun z => Or.inl (by positivity)).inv₀ fun z => by positivity)
    obtain ⟨C, hC⟩ := c.bounded_above_of_compact_support hc.norm.mul_right
    --> C : ℝ;  hC : ∀ (x : ℂ), ‖‖f x‖ * ((1 + ‖x‖) ^ k)⁻¹‖ ≤ C
    refine ⟨C, (norm_nonneg _).trans (hC 0), fun z => ?_⟩
    --> z : ℂ  ⊢ ‖f z‖ ≤ C * (1 + ‖z‖) ^ k
    rw [← mul_inv_le_iff₀ (by positivity)]; /-> ⊢ ‖f z‖ * ((1 + ‖z‖) ^ k)⁻¹ ≤ C -/ exact (le_abs_self _).trans (hC z)
lemma S.zero : S k (fun _ => 0) := S.compact contDiff_const HasCompactSupport.zero
lemma S.mk (h : ContDiff ℝ ∞ f) (b : Bd k f) (d : ∀ v, S k (D v f)) : S k f :=
  fun n => Sm.down ⟨h, b, fun v => d v n⟩
lemma S.const (c : ℂ) : S 0 (fun _ => c) :=
  S.mk contDiff_const ⟨‖c‖, by simp⟩ fun v => by rw [(HD.const c).eq]; /-> ⊢ S 0 fun z => 0 -/ exact S.zero
lemma S.mono (h : S k f) (hl : k ≤ l := by omega) : S l f := by
  simpa using (S.const 1).mul (j := l) h
lemma S.cmul (h : S k f) (c : ℂ) : S k (fun z => c * f z) := (S.const c).mul h
lemma S.clm (L : ℂ →L[ℝ] ℂ) : S 1 (fun z => L z) :=
  S.mk L.contDiff ⟨‖L‖, by simp, fun z => (L.le_opNorm z).trans (by gcongr; /-> ⊢ ‖z‖ ≤ (1 + ‖z‖) ^ 1 -/ simp)⟩
    fun v => by rw [(HD.clm L).eq]; /-> ⊢ S 1 fun z => L v -/ exact (S.const _).mono
lemma S.lin (c : ℂ) : S 1 (lin c) := S.clm (linL c.re c.im)
lemma S.pow (h : S k f) (n : ℕ) : S (n * k) (fun z => f z ^ n) := by
  induction n with
  --> ⊢ S (↑0 * k) fun z => f z ^ 0
  | zero => simpa using S.const 1
  --> ih : S (↑n * k) fun z => f z ^ n  ⊢ S (↑(n + 1) * k) fun z => f z ^ (n + 1)
  | succ n ih => simp only [pow_succ]; /-> ⊢ S (↑(n + 1) * k) fun z => f z ^ n * f z -/ exact ih.mul h (by push_cast; /-> ⊢ ↑n * k + k ≤ (↑n + 1) * k -/ linarith)
lemma S.sum {ι} (s : Finset ι) {F : ι → ℂ → ℂ} (h : ∀ i, S k (F i)) : S k (fun z => ∑ i ∈ s, F i z) := by
  classical
  induction s using Finset.induction with
  --> ⊢ S k fun z => ∑ i ∈ ∅, F i z
  | empty => simpa using S.zero
  --> a : ι;  ha : a ∉ s;  ih : S k fun z => ∑ i ∈ s, F i z  ⊢ S k fun z => ∑ i ∈ insert a s, F i z
  | insert a s ha ih => simpa [sum_insert ha] using (h a).add ih
lemma S.cj (h : S k f) : S k (fun z => conj (f z)) := by
  intro n
  --> n : ℕ  ⊢ Sm n k fun z => (starRingEnd ℂ) (f z)
  induction n generalizing f with
  --> ⊢ Sm 0 k fun z => (starRingEnd ℂ) (f z)
  | zero => trivial
  | succ n ih =>
    --> ih : ∀ {f : ℂ → ℂ}, S k f → Sm n k fun z => (starRingEnd ℂ) (f z)
    --> ⊢ Sm (n + 1) k fun z => (starRingEnd ℂ) (f z)
    exact ⟨conjCLE.contDiff.comp h.smooth, by simpa [Bd] using h.bd, fun v => by rw [h.hd.cj.eq]; /-> v : ℂ  ⊢ Sm n k fun z => (starRingEnd ℂ) (D v f z) -/ exact ih (h.der v)⟩
lemma S.rot (h : S k f) {τ : ℂ} (hτ : ‖τ‖ = 1) : S k (fun z => f (τ * z)) := by
  intro n
  --> n : ℕ  ⊢ Sm n k fun z => f (τ * z)
  induction n generalizing f with
  --> ⊢ Sm 0 k fun z => f (τ * z)
  | zero => trivial
  | succ n ih =>
    --> ih : ∀ {f : ℂ → ℂ}, S k f → Sm n k fun z => f (τ * z)  ⊢ Sm (n + 1) k fun z => f (τ * z)
    obtain ⟨C, c0, c⟩ := h.bd
    --> C : ℝ;  c0 : 0 ≤ C;  c : ∀ (z : ℂ), ‖f z‖ ≤ C * (1 + ‖z‖) ^ k
    exact ⟨h.smooth.comp (by fun_prop), ⟨C, c0, fun z => by simpa [hτ] using c (τ * z)⟩,
      fun v => by rw [(h.hd.comp (HD.scale τ)).eq]; /-> v : ℂ  ⊢ Sm n k fun z => D (τ * v) f (τ * z) -/ exact ih (h.der _)⟩

lemma S.int (h : S (-3) f) : Integrable f := by
  obtain ⟨C, -, c⟩ := h.bd
  --> C : ℝ;  c : ∀ (z : ℂ), ‖f z‖ ≤ C * (1 + ‖z‖) ^ (-3)
  refine ((integrable_one_add_norm (E := ℂ) (r := 3) (by norm_num)).const_mul C).mono' h.cont.aestronglyMeasurable
    (ae_of_all _ fun z => (c z).trans_eq ?_)
  --> z : ℂ  ⊢ C * (1 + ‖z‖) ^ (-3) = C * (1 + ‖z‖) ^ (-3)
  rw [← Real.rpow_intCast]; /-> ⊢ C * (1 + ‖z‖) ^ ↑(-3) = C * (1 + ‖z‖) ^ (-3) -/ norm_num
lemma S.int2 (h : S (-2) f) : Integrable fun z => ‖f z‖ ^ 2 := by
  simpa [sq] using (h.mul h (j := -3)).int.norm
lemma S.mem (h : S (-2) f) : MemLp f 2 := (memLp_two_iff_integrable_sq_norm h.cont.aestronglyMeasurable).2 h.int2

abbrev L2 := Lp ℂ 2 (volume : Measure ℂ)

open Classical in
def T (f : ℂ → ℂ) : L2 := if h : MemLp f 2 then h.toLp f else 0

lemma T_add (h : S (-2) f) (h2 : S (-2) g) : T (fun z => f z + g z) = T f + T g := by
  simp only [T, dif_pos h.mem, dif_pos h2.mem, dif_pos (h.add h2).mem]; /-> ⊢ MemLp.toLp (fun z => f z + g z) ⋯ = MemLp.toLp f ⋯ + MemLp.toLp g ⋯ -/ rfl
lemma T_smul (h : S (-2) f) (c : ℂ) : T (fun z => c * f z) = c • T f := by
  simp only [T, dif_pos h.mem, dif_pos (h.cmul c).mem]; /-> ⊢ MemLp.toLp (fun z => c * f z) ⋯ = c • MemLp.toLp f ⋯ -/ rfl
lemma T_inner (h : S (-2) f) (h2 : S (-2) g) : inner ℂ (T f) (T g) = ∫ z, conj (f z) * g z := by
  simp only [T, dif_pos h.mem, dif_pos h2.mem, MeasureTheory.L2.inner_def]
  --> ⊢ ∫ (a : ℂ), inner ℂ (↑↑(MemLp.toLp f ⋯) a) (↑↑(MemLp.toLp g ⋯) a) = ∫ (z : ℂ), (starRingEnd ℂ) (f z) * g z
  refine integral_congr_ae ?_
  --> ⊢ (fun a => …) =ᵐ[volume] fun z => (starRingEnd ℂ) (f z) * g z
  filter_upwards [h.mem.coeFn_toLp, h2.mem.coeFn_toLp] with z a b
  --> z : ℂ;  a : ↑↑(MemLp.toLp f ⋯) z = f z;  b : ↑↑(MemLp.toLp g ⋯) z = g z
  --> ⊢ inner ℂ (↑↑(MemLp.toLp f ⋯) z) (↑↑(MemLp.toLp g ⋯) z) = (starRingEnd ℂ) (f z) * g z
  simp [a, b, mul_comm]
lemma T_norm (h : S (-2) f) : ‖T f‖ ^ 2 = ∫ z, ‖f z‖ ^ 2 := by
  have := T_inner h h
  --> this : inner ℂ (T f) (T f) = ∫ (z : ℂ), (starRingEnd ℂ) (f z) * f z
  simp only [inner_self_eq_norm_sq_to_K, conj_mul'] at this
  --> this : ↑‖T f‖ ^ 2 = ∫ (z : ℂ), ↑‖f z‖ ^ 2
  apply ofReal_injective
  --> ⊢ ↑(‖T f‖ ^ 2) = ↑(∫ (z : ℂ), ‖f z‖ ^ 2)
  rw [← integral_complex_ofReal]; push_cast; /-> ⊢ ↑‖T f‖ ^ 2 = ∫ (x : ℂ), ↑‖f x‖ ^ 2 -/ exact this
attribute [irreducible] T

def V : Submodule ℂ (ℂ → ℂ) where
  carrier := {f | S (-4) f}
  add_mem' := S.add
  zero_mem' := S.zero
  smul_mem' c _ h := S.cmul h c

lemma s4 (ψ : V) : S (-4) ψ.1 := ψ.2
lemma s2 (ψ : V) : S (-2) ψ.1 := (s4 ψ).mono

def J : V →ₗ[ℂ] L2 where
  toFun ψ := T ψ.1
  map_add' a b := T_add (s2 a) (s2 b)
  map_smul' c a := T_smul (s2 a) c

lemma J_inner (a b : V) : inner ℂ (J a) (J b) = ∫ z, conj (a.1 z) * b.1 z := T_inner (s2 a) (s2 b)
lemma J_norm (a : V) : ‖J a‖ ^ 2 = ∫ z, ‖a.1 z‖ ^ 2 := T_norm (s2 a)

/-- A magnetic derivative. -/
def Dm (v c : ℂ) (f : ℂ → ℂ) (z : ℂ) : ℂ := D v f z + I * (lin c z * f z)

lemma S.dm (h : S k f) (v c : ℂ) (hl : k + 1 ≤ l := by omega) : S l (Dm v c f) :=
  (h.der v).mono.add (((S.lin c).mul h).cmul I)

def Mop (v c : ℂ) : V →ₗ[ℂ] L2 where
  toFun ψ := T (Dm v c ψ.1)
  map_add' a b := by
    --> ⊢ T (Dm v c ↑(a + b)) = T (Dm v c ↑a) + T (Dm v c ↑b)
    rw [← T_add ((s4 a).dm v c) ((s4 b).dm v c)]; congr 1; ext z
    --> z : ℂ  ⊢ Dm v c (↑(a + b)) z = Dm v c (↑a) z + Dm v c (↑b) z
    have := ((s4 a).hd.add (s4 b).hd).2 v z
    --> this : D v (fun z => ↑a z + ↑b z) z = (fun v z => D v (↑a) z + D v (↑b) z) v z
    simp only [Dm, Submodule.coe_add, Pi.add_def, this]; /-> ⊢ D v (↑a) z + D v (↑b) z + I * (lin c z * (↑a z + ↑b z)) = D v (↑a) z + I * (lin c z * ↑a z) + (D v (↑b) z + I * (lin c z * ↑b z)) -/ ring
  map_smul' e a := by
    --> ⊢ T (Dm v c ↑(e • a)) = (RingHom.id ℂ) e • T (Dm v c ↑a)
    rw [← T_smul ((s4 a).dm v c)]; congr 1; ext z
    --> z : ℂ  ⊢ Dm v c (↑(e • a)) z = (RingHom.id ℂ) e * Dm v c (↑a) z
    have := ((HD.const e).mul (s4 a).hd).2 v z
    --> this : D v (fun z => e * ↑a z) z = (fun v z => 0 * ↑a z + e * D v (↑a) z) v z
    simp only [Dm, Submodule.coe_smul, Pi.smul_def, smul_eq_mul, this, RingHom.id_apply]; /-> ⊢ 0 * ↑a z + e * D v (↑a) z + I * (lin c z * (e * ↑a z)) = e * (D v (↑a) z + I * (lin c z * ↑a z)) -/ ring

def vs : Fin 4 → ℂ := ![1, I, 0, 0]
def cs (Ω β : ℝ) : Fin 4 → ℂ := ![Ω * I, -Ω, β, β * I]
abbrev L4 := PiLp 2 fun _ : Fin 4 => L2

/-- Half the squared norm of this is the energy in a trap of squared frequency `Ω² + β²` that rotates at `Ω`. -/
def Hm (Ω β : ℝ) : V →ₗ[ℂ] L4 :=
  (WithLp.linearEquiv 2 ℂ _).symm.toLinearMap.comp (LinearMap.pi fun i => Mop (vs i) (cs Ω β i))

lemma Hm_apply (Ω β : ℝ) (ψ : V) (i) : Hm Ω β ψ i = T (Dm (vs i) (cs Ω β i) ψ.1) := rfl

def dens (Ω β : ℝ) (z a b c : ℂ) : ℝ :=
  ‖a‖ ^ 2 + ‖b‖ ^ 2 + (Ω ^ 2 + β ^ 2) * ‖z‖ ^ 2 * ‖c‖ ^ 2 - 2 * Ω * (conj c * (-I * (z.re * b - z.im * a))).re

lemma nsq (z : ℂ) : ‖z‖ ^ 2 = z.re ^ 2 + z.im ^ 2 := by rw [Complex.sq_norm, normSq_apply]; ring

lemma dens_eq (Ω β : ℝ) (f : ℂ → ℂ) (z : ℂ) :
    dens Ω β z (D 1 f z) (D I f z) (f z) = ∑ i, ‖Dm (vs i) (cs Ω β i) f z‖ ^ 2 := by
  have : D 0 f z = 0 := by simp [D]
  simp only [dens, nsq]
  --> ⊢ (D 1 f z).re ^ 2 + (D 1 f z).im ^ 2 + ((D I f z).re ^ 2 + (D I f z).im ^ 2) + (Ω ^ 2 + β ^ 2) * (z.re ^ 2 + z.im ^ 2) * ((f z).re ^ 2 + (f z).im ^ 2) - 2 * Ω * ((starRingEnd ℂ) (f z) * (-I * (↑z.re * D I f z - ↑z.im * D 1 f z))).re = ∑ x, ((Dm (vs x) (cs Ω β x) f z).re ^ 2 + (Dm (vs x) (cs Ω β x) f z).im ^ 2)
  simp [Fin.sum_univ_four, vs, cs, Dm, lin, this]; ring

lemma dens_int (Ω β : ℝ) (ψ : V) : Integrable fun z => dens Ω β z (D 1 ψ.1 z) (D I ψ.1 z) (ψ.1 z) := by
  simp only [dens_eq]; /-> ⊢ Integrable (fun z => ∑ i, ‖Dm (vs i) (cs Ω β i) (↑ψ) z‖ ^ 2) volume -/ exact integrable_finsetSum _ fun i _ => S.int2 ((s4 ψ).dm _ _)

lemma Hm_norm (Ω β : ℝ) (ψ : V) : ‖Hm Ω β ψ‖ ^ 2 = ∫ z, dens Ω β z (D 1 ψ.1 z) (D I ψ.1 z) (ψ.1 z) := by
  simp only [dens_eq]
  --> ⊢ ‖(Hm Ω β) ψ‖ ^ 2 = ∫ (z : ℂ), ∑ i, ‖Dm (vs i) (cs Ω β i) (↑ψ) z‖ ^ 2
  rw [PiLp.norm_sq_eq_of_L2, integral_finsetSum _ fun i _ => S.int2 ((s4 ψ).dm _ _)]
  --> ⊢ ∑ i, ‖((Hm Ω β) ψ).ofLp i‖ ^ 2 = ∑ i, ∫ (a : ℂ), ‖Dm (vs i) (cs Ω β i) (↑ψ) a‖ ^ 2
  exact sum_congr rfl fun i _ => T_norm ((s4 ψ).dm _ _)

lemma ibp (h : S (-3) f) (h2 : S (-3) g) (v c : ℂ) :
    ∫ z, conj (f z) * Dm v c g z = ∫ z, -(conj (Dm v c f z) * g z) := by
  have p : S (-3) fun z => conj (f z) * g z := h.cj.mul h2
  have := integral_mul_fderiv_eq_neg_fderiv_mul_of_integrable (μ := volume) (f := fun _ : ℂ => (1 : ℂ))
    (g := fun z => conj (f z) * g z) (v := v) (by simp) (by simpa using! (p.der v).int) (by simpa using p.int)
    (by intros; fun_prop) (fun z _ => p.hd.1 z)
  --> this : ∫ (x : ℂ), 1 * (fderiv ℝ (fun z => (starRingEnd ℂ) (f z) * g z) x) v = -∫ (x : ℂ), (fderiv ℝ (fun x => 1) x) v * ((starRingEnd ℂ) (f x) * g x)
  have e : ∫ z, D v (fun z => conj (f z) * g z) z = 0 := by simpa using! this
  rw [integral_neg, eq_neg_iff_add_eq_zero, ← e,
    ← integral_add (S.int (h.cj.mul (h2.dm (l := -2) v c))) (S.int ((h.dm (l := -2) v c).cj.mul h2))]
  --> ⊢ ∫ (a : ℂ), (starRingEnd ℂ) (f a) * Dm v c g a + (starRingEnd ℂ) (Dm v c f a) * g a = ∫ (z : ℂ), D v (fun z => (starRingEnd ℂ) (f z) * g z) z
  congr 1; ext z
  --> z : ℂ  ⊢ (starRingEnd ℂ) (f z) * Dm v c g z + (starRingEnd ℂ) (Dm v c f z) * g z = …
  rw [(h.hd.cj.mul h2.hd).2]; simp [Dm]; /-> ⊢ (starRingEnd ℂ) (f z) * (D v g z + I * (lin c z * g z)) + ((starRingEnd ℂ) (D v f z) + -(I * (lin c z * (starRingEnd ℂ) (f z)))) * g z = (starRingEnd ℂ) (D v f z) * g z + (starRingEnd ℂ) (f z) * D v g z -/ ring

/-- The weak form of the Hamiltonian. -/
lemma weak (Ω β : ℝ) (a : V) (h : ∀ z, ∑ i, Dm (vs i) (cs Ω β i) (Dm (vs i) (cs Ω β i) a.1) z = -2 * g z) :
    S (-2) g ∧ ∀ b : V, inner ℂ (Hm Ω β a) (Hm Ω β b) = 2 * ∫ z, conj (g z) * b.1 z := by
  have p (i) : S (-2) (Dm (vs i) (cs Ω β i) (Dm (vs i) (cs Ω β i) a.1)) := ((s4 a).dm (l := -3) _ _).dm _ _
  refine ⟨?_, fun b => ?_⟩
  --> ⊢ S (-2) g
  · convert (S.sum univ p).cmul (-1 / 2) using 2 with z; rw [h]; /-> z : ℂ  ⊢ g z = -1 / 2 * (-2 * g z) -/ ring
  --> b : ↥V
  rw [PiLp.inner_apply]
  --> ⊢ ∑ i, inner ℂ (((Hm Ω β) a).ofLp i) (((Hm Ω β) b).ofLp i) = 2 * ∫ (z : ℂ), (starRingEnd ℂ) (g z) * ↑b z
  simp only [Hm_apply]
  --> ⊢ ∑ i, inner ℂ (T (Dm (vs i) (cs Ω β i) ↑a)) (T (Dm (vs i) (cs Ω β i) ↑b)) = …
  rw [sum_congr rfl fun i _ => (T_inner ((s4 a).dm _ _) ((s4 b).dm _ _)).trans (ibp ((s4 a).dm _ _) (s4 b).mono _ _),
    ← integral_finsetSum _ fun i _ => by exact (S.int ((p i).cj.mul (s4 b))).neg, ← integral_const_mul]
  --> ⊢ ∫ (a_1 : ℂ), ∑ i, -((starRingEnd ℂ) (Dm (vs i) (cs Ω β i) (Dm (vs i) (cs Ω β i) ↑a) a_1) * ↑b a_1) = ∫ (a : ℂ), 2 * ((starRingEnd ℂ) (g a) * ↑b a)
  congr 1; ext z
  --> z : ℂ
  --> ⊢ ∑ i, -((starRingEnd ℂ) (Dm (vs i) (cs Ω β i) (Dm (vs i) (cs Ω β i) ↑a) z) * ↑b z) = 2 * ((starRingEnd ℂ) (g z) * ↑b z)
  rw [sum_neg_distrib, ← sum_mul, ← map_sum, h]; simp [map_ofNat]; /-> ⊢ 2 * (starRingEnd ℂ) (g z) * ↑b z = 2 * ((starRingEnd ℂ) (g z) * ↑b z) -/ ring

lemma srho (a b : V) : S (-2) fun z => conj (a.1 z) * b.1 z := (s4 a).cj.mul (s4 b)
def rho (a b : V) : L2 := T fun z => conj (a.1 z) * b.1 z

lemma rho_norm (a : V) : ‖rho a a‖ ^ 2 = ∫ z, ‖a.1 z‖ ^ 4 := by
  rw [rho, T_norm (srho a a)]; congr 1; ext z; simp; /-> z : ℂ  ⊢ (‖↑a z‖ * ‖↑a z‖) ^ 2 = ‖↑a z‖ ^ 4 -/ ring
lemma int4 (a : V) : Integrable fun z => ‖a.1 z‖ ^ 4 :=
  (srho a a).int2.congr (ae_of_all _ fun z => by simp; /-> ⊢ (‖↑a z‖ * ‖↑a z‖) ^ 2 = ‖↑a z‖ ^ 4 -/ ring)
lemma rho_add_left (a b c : V) : rho (a + b) c = rho a c + rho b c := by
  simp only [rho]; rw [← T_add (srho _ _) (srho _ _)]; /-> ⊢ (T fun z => (starRingEnd ℂ) (↑(a + b) z) * ↑c z) = T fun z => (starRingEnd ℂ) (↑a z) * ↑c z + (starRingEnd ℂ) (↑b z) * ↑c z -/ simp [add_mul]
lemma rho_add_right (a b c : V) : rho c (a + b) = rho c a + rho c b := by
  simp only [rho]; rw [← T_add (srho _ _) (srho _ _)]; /-> ⊢ (T fun z => (starRingEnd ℂ) (↑c z) * ↑(a + b) z) = T fun z => (starRingEnd ℂ) (↑c z) * ↑a z + (starRingEnd ℂ) (↑c z) * ↑b z -/ simp [mul_add]
lemma rho_smul_left (a b : V) (c : ℂ) : rho (c • a) b = conj c • rho a b := by
  simp only [rho]; rw [← T_smul (srho _ _)]; /-> ⊢ (T fun z => (starRingEnd ℂ) (↑(c • a) z) * ↑b z) = T fun z => (starRingEnd ℂ) c * ((starRingEnd ℂ) (↑a z) * ↑b z) -/ simp [mul_assoc]
lemma rho_smul_right (a b : V) (c : ℂ) : rho a (c • b) = c • rho a b := by
  simp only [rho]; rw [← T_smul (srho _ _)]; /-> ⊢ (T fun z => (starRingEnd ℂ) (↑a z) * ↑(c • b) z) = T fun z => c * ((starRingEnd ℂ) (↑a z) * ↑b z) -/ simp [mul_left_comm]

/-- The Gross–Pitaevskii energy. -/
def En (g Ω β : ℝ) (ψ : V) : ℝ := ‖Hm Ω β ψ‖ ^ 2 / 2 + g / 2 * ‖rho ψ ψ‖ ^ 2

lemma En_smul (g Ω β : ℝ) (ψ : V) (c : ℂ) :
    En g Ω β (c • ψ) = ‖c‖ ^ 2 * (‖Hm Ω β ψ‖ ^ 2 / 2) + (‖c‖ ^ 2) ^ 2 * (g / 2 * ‖rho ψ ψ‖ ^ 2) := by
  simp only [En, map_smul, rho_smul_left, rho_smul_right, norm_smul, norm_conj]; /-> ⊢ (‖c‖ * ‖(Hm Ω β) ψ‖) ^ 2 / 2 + g / 2 * (‖c‖ * (‖c‖ * ‖rho ψ ψ‖)) ^ 2 = … -/ ring
lemma J_smul (ψ : V) (c : ℂ) : ‖J (c • ψ)‖ ^ 2 = ‖c‖ ^ 2 * ‖J ψ‖ ^ 2 := by
  rw [map_smul, norm_smul, mul_pow]

lemma D_lin (v : ℂ) (f : ℂ → ℂ) (z : ℂ) : D v f z = v.re * D 1 f z + v.im * D I f z := by
  have : v = v.re • (1 : ℂ) + v.im • I := by simp
  conv_lhs => rw [D, this, map_add, map_smul, map_smul]
  --> ⊢ v.re • (fderiv ℝ f z) 1 + v.im • (fderiv ℝ f z) I = ↑v.re * D 1 f z + ↑v.im * D I f z
  simp [D]

def rot (τ : Circle) (ψ : V) : V := ⟨fun z => ψ.1 (τ * z), (s4 ψ).rot (Circle.norm_coe τ)⟩

lemma int_rot {E} [NormedAddCommGroup E] [NormedSpace ℝ E] (τ : Circle) (F : ℂ → E) : ∫ z, F (τ * z) = ∫ z, F z :=
  (rotation τ).measurePreserving.integral_comp (rotation τ).toHomeomorph.measurableEmbedding F

lemma J_rot (τ : Circle) (ψ : V) : ‖J (rot τ ψ)‖ ^ 2 = ‖J ψ‖ ^ 2 := by
  rw [J_norm, J_norm]; /-> ⊢ ∫ (z : ℂ), ‖↑(rot τ ψ) z‖ ^ 2 = ∫ (z : ℂ), ‖↑ψ z‖ ^ 2 -/ exact int_rot τ fun z => ‖ψ.1 z‖ ^ 2

lemma En_rot (g Ω β : ℝ) (τ : Circle) (ψ : V) : En g Ω β (rot τ ψ) = En g Ω β ψ := by
  simp only [En, rho_norm, Hm_norm]
  --> ⊢ (∫ (z : ℂ), dens Ω β z (D 1 (↑(rot τ ψ)) z) (D I (↑(rot τ ψ)) z) (↑(rot τ ψ) z)) / 2 + g / 2 * ∫ (z : ℂ), ‖↑(rot τ ψ) z‖ ^ 4 = (∫ (z : ℂ), dens Ω β z (D 1 (↑ψ) z) (D I (↑ψ) z) (↑ψ z)) / 2 + g / 2 * ∫ (z : ℂ), ‖↑ψ z‖ ^ 4
  congr 2
  swap; /-> ⊢ ∫ (z : ℂ), ‖↑(rot τ ψ) z‖ ^ 4 = ∫ (z : ℂ), ‖↑ψ z‖ ^ 4 -/ exact int_rot τ fun z => ‖ψ.1 z‖ ^ 4
  --> ⊢ ∫ (z : ℂ), … = ∫ (z : ℂ), …
  refine Eq.trans ?_ (int_rot τ _)
  --> ⊢ … = ∫ (z : ℂ), dens Ω β (↑τ * z) (D 1 (↑ψ) (↑τ * z)) (D I (↑ψ) (↑τ * z)) (↑ψ (↑τ * z))
  congr 1; ext z
  --> z : ℂ
  --> ⊢ dens Ω β z (D 1 (↑(rot τ ψ)) z) (D I (↑(rot τ ψ)) z) (↑(rot τ ψ) z) = dens Ω β (↑τ * z) (D 1 (↑ψ) (↑τ * z)) (D I (↑ψ) (↑τ * z)) (↑ψ (↑τ * z))
  have h : (τ : ℂ).re ^ 2 + (τ : ℂ).im ^ 2 = 1 := by rw [← nsq, Circle.norm_coe]; /-> ⊢ 1 ^ 2 = 1 -/ simp
  simp only [rot, ((s4 ψ).hd.comp (HD.scale τ)).2]
  --> ⊢ dens Ω β z (D (↑τ * 1) (↑ψ) (↑τ * z)) (D (↑τ * I) (↑ψ) (↑τ * z)) (↑ψ (↑τ * z)) = …
  rw [D_lin (τ * 1), D_lin (τ * I)]
  --> ⊢ dens Ω β z (↑(↑τ * 1).re * D 1 (↑ψ) (↑τ * z) + ↑(↑τ * 1).im * D I (↑ψ) (↑τ * z)) (↑(↑τ * I).re * D 1 (↑ψ) (↑τ * z) + ↑(↑τ * I).im * D I (↑ψ) (↑τ * z)) (↑ψ (↑τ * z)) = …
  generalize D 1 ψ.1 (τ * z) = a, D I ψ.1 (τ * z) = b, ψ.1 (τ * z) = c
  --> a b c : ℂ
  --> ⊢ dens Ω β z (↑(↑τ * 1).re * a + ↑(↑τ * 1).im * b) (↑(↑τ * I).re * a + ↑(↑τ * I).im * b) c = dens Ω β (↑τ * z) a b c
  simp only [dens, norm_mul, Circle.norm_coe, one_mul]
  --> ⊢ ‖↑(↑τ * 1).re * a + ↑(↑τ * 1).im * b‖ ^ 2 + ‖↑(↑τ * I).re * a + ↑(↑τ * I).im * b‖ ^ 2 + (Ω ^ 2 + β ^ 2) * ‖z‖ ^ 2 * ‖c‖ ^ 2 - 2 * Ω * ((starRingEnd ℂ) c * (-I * (↑z.re * … - ↑z.im * (↑(↑τ * 1).re * a + ↑(↑τ * 1).im * b)))).re = ‖a‖ ^ 2 + ‖b‖ ^ 2 + (Ω ^ 2 + β ^ 2) * ‖z‖ ^ 2 * ‖c‖ ^ 2 - 2 * Ω * ((starRingEnd ℂ) c * (-I * (↑(↑τ * z).re * b - ↑(↑τ * z).im * a))).re
  simp only [nsq]; simp
  linear_combination (a.re ^ 2 + a.im ^ 2 + b.re ^ 2 + b.im ^ 2) * h

lemma Hm_compare {Ω β θ w : ℝ} (hθ : θ < 1) (h : Ω ^ 2 ≤ (1 - θ) * (Ω ^ 2 + β ^ 2 - θ * w ^ 2)) (ψ : V) :
    θ * ‖Hm 0 w ψ‖ ^ 2 ≤ ‖Hm Ω β ψ‖ ^ 2 := by
  rw [Hm_norm, Hm_norm, ← integral_const_mul]
  --> ⊢ ∫ (a : ℂ), θ * dens 0 w a (D 1 (↑ψ) a) (D I (↑ψ) a) (↑ψ a) ≤ ∫ (z : ℂ), dens Ω β z (D 1 (↑ψ) z) (D I (↑ψ) z) (↑ψ z)
  refine integral_mono ((dens_int _ _ _).const_mul _) (dens_int _ _ _) fun z => ?_
  --> z : ℂ
  --> ⊢ θ * dens 0 w z (D 1 (↑ψ) z) (D I (↑ψ) z) (↑ψ z) ≤ dens Ω β z (D 1 (↑ψ) z) (D I (↑ψ) z) (↑ψ z)
  simp only
  generalize D 1 ψ.1 z = a, D I ψ.1 z = b, ψ.1 z = c
  --> a b c : ℂ  ⊢ θ * dens 0 w z a b c ≤ dens Ω β z a b c
  refine le_of_mul_le_mul_left ?_ (sub_pos.2 hθ)
  --> ⊢ (1 - θ) * (θ * dens 0 w z a b c) ≤ (1 - θ) * dens Ω β z a b c
  have h1 := sq_nonneg ‖(1 - θ : ℝ) * a + I * (Ω * z.im : ℝ) * c‖
  --> h1 : 0 ≤ ‖↑(1 - θ) * a + I * ↑(Ω * z.im) * c‖ ^ 2
  have h2 := sq_nonneg ‖(1 - θ : ℝ) * b - I * (Ω * z.re : ℝ) * c‖
  --> h2 : 0 ≤ ‖↑(1 - θ) * b - I * ↑(Ω * z.re) * c‖ ^ 2
  have h3 := mul_le_mul_of_nonneg_right h (by positivity : 0 ≤ ‖z‖ ^ 2 * ‖c‖ ^ 2)
  --> h3 : Ω ^ 2 * (‖z‖ ^ 2 * ‖c‖ ^ 2) ≤ (1 - θ) * (Ω ^ 2 + β ^ 2 - θ * w ^ 2) * (‖z‖ ^ 2 * ‖c‖ ^ 2)
  simp only [dens, nsq] at h1 h2 h3 ⊢
  --> h1 : 0 ≤ (↑(1 - θ) * a + I * ↑(Ω * z.im) * c).re ^ 2 + (↑(1 - θ) * a + I * ↑(Ω * z.im) * c).im ^ 2
  --> h2 : 0 ≤ (↑(1 - θ) * b - I * ↑(Ω * z.re) * c).re ^ 2 + (↑(1 - θ) * b - I * ↑(Ω * z.re) * c).im ^ 2
  --> h3 : Ω ^ 2 * ((z.re ^ 2 + z.im ^ 2) * (c.re ^ 2 + c.im ^ 2)) ≤ … * ((z.re ^ 2 + z.im ^ 2) * (c.re ^ 2 + c.im ^ 2))
  --> ⊢ (1 - θ) * (θ * (a.re ^ 2 + a.im ^ 2 + (b.re ^ 2 + b.im ^ 2) + (0 ^ 2 + w ^ 2) * (z.re ^ 2 + z.im ^ 2) * (c.re ^ 2 + c.im ^ 2) - 2 * 0 * ((starRingEnd ℂ) c * (-I * (↑z.re * b - ↑z.im * a))).re)) ≤ (1 - θ) * (a.re ^ 2 + a.im ^ 2 + (b.re ^ 2 + b.im ^ 2) + (Ω ^ 2 + β ^ 2) * (z.re ^ 2 + z.im ^ 2) * (c.re ^ 2 + c.im ^ 2) - 2 * Ω * ((starRingEnd ℂ) c * (-I * (↑z.re * b - ↑z.im * a))).re)
  simp at h1 h2 ⊢
  --> h1 : 0 ≤ ((1 - θ) * a.re + -(Ω * z.im * c.im)) ^ 2 + ((1 - θ) * a.im + Ω * z.im * c.re) ^ 2
  --> h2 : 0 ≤ ((1 - θ) * b.re + Ω * z.re * c.im) ^ 2 + ((1 - θ) * b.im - Ω * z.re * c.re) ^ 2
  --> ⊢ (1 - θ) * (θ * (… + w ^ 2 * (z.re ^ 2 + z.im ^ 2) * (c.re ^ 2 + c.im ^ 2))) ≤ (1 - θ) * (… - 2 * Ω * (-(c.im * (z.re * b.re - z.im * a.re)) + -(c.re * (z.im * a.im - z.re * b.im))))
  linarith

end GP
end

/-! # Oscillator eigenfunctions: orthonormality, completeness and exact quadrature -/
noncomputable section
namespace GP
open MeasureTheory Complex ComplexConjugate Finset Filter Topology
open scoped ContDiff

def sg (m : ℤ) : ℝ := if 0 ≤ m then 1 else -1
def Zm (m : ℤ) (z : ℂ) : ℂ := linL 1 (sg m * I) z ^ m.natAbs

lemma Zm_eq (m : ℤ) (z : ℂ) : Zm m z = z ^ m.toNat * conj z ^ (-m).toNat := by
  unfold Zm sg
  --> ⊢ (linL 1 (↑(if 0 ≤ m then 1 else -1) * I)) z ^ m.natAbs = z ^ m.toNat * (starRingEnd ℂ) z ^ (-m).toNat
  split_ifs with h
  --> h : 0 ≤ m  ⊢ (linL 1 (↑1 * I)) z ^ m.natAbs = z ^ m.toNat * (starRingEnd ℂ) z ^ (-m).toNat
  · rw [show (-m).toNat = 0 by omega, show m.toNat = m.natAbs by omega, pow_zero, mul_one]
    --> ⊢ (linL 1 (↑1 * I)) z ^ m.natAbs = z ^ m.natAbs
    congr 1; /-> ⊢ (linL 1 (↑1 * I)) z = z -/ apply Complex.ext <;> simp [linL]
  --> h : ¬0 ≤ m  ⊢ (linL 1 (↑(-1) * I)) z ^ m.natAbs = z ^ m.toNat * (starRingEnd ℂ) z ^ (-m).toNat
  · rw [show m.toNat = 0 by omega, show (-m).toNat = m.natAbs by omega, pow_zero, one_mul]
    --> ⊢ (linL 1 (↑(-1) * I)) z ^ m.natAbs = (starRingEnd ℂ) z ^ m.natAbs
    congr 1; /-> ⊢ (linL 1 (↑(-1) * I)) z = (starRingEnd ℂ) z -/ apply Complex.ext <;> simp [linL]
lemma Zm_real (m : ℤ) (r : ℝ) : Zm m r = (r : ℂ) ^ m.natAbs := by simp [Zm, linL]
lemma Zm_conj (m : ℤ) (z : ℂ) : conj (Zm m z) = Zm (-m) z := by simp [Zm_eq, mul_comm]
lemma Zm_rot (m : ℤ) (τ : Circle) (z : ℂ) : Zm m (τ * z) = (τ : ℂ) ^ m * Zm m z := by
  have : (τ : ℂ) ^ m = (τ : ℂ) ^ m.toNat * conj (τ : ℂ) ^ (-m).toNat := by
    rw [← Circle.coe_inv_eq_conj, Circle.coe_inv, inv_pow, ← div_eq_mul_inv, ← zpow_natCast, ← zpow_natCast,
      ← zpow_sub₀ τ.coe_ne_zero]; congr 1; /-> ⊢ m = ↑m.toNat - ↑(-m).toNat -/ omega
  simp only [Zm_eq, this, map_mul]; /-> ⊢ (↑τ * z) ^ m.toNat * ((starRingEnd ℂ) ↑τ * (starRingEnd ℂ) z) ^ (-m).toNat = ↑τ ^ m.toNat * (starRingEnd ℂ) ↑τ ^ (-m).toNat * (z ^ m.toNat * (starRingEnd ℂ) z ^ (-m).toNat) -/ ring
lemma Zm_mul (a b : ℤ) : ∃ k, a.natAbs + b.natAbs = (a + b).natAbs + 2 * k ∧
    ∀ z, Zm a z * Zm b z = Zm (a + b) z * ((‖z‖ : ℂ) ^ 2) ^ k := by
  obtain ⟨k, h1, h2⟩ : ∃ k, a.toNat + b.toNat = (a + b).toNat + k ∧ (-a).toNat + (-b).toNat = (-(a + b)).toNat + k :=
    ⟨a.toNat + b.toNat - (a + b).toNat, by omega, by omega⟩
  refine ⟨k, by omega, fun z => ?_⟩
  --> z : ℂ
  simp only [Zm_eq]
  --> ⊢ z ^ a.toNat * (starRingEnd ℂ) z ^ (-a).toNat * (z ^ b.toNat * (starRingEnd ℂ) z ^ (-b).toNat) = z ^ (a + b).toNat * (starRingEnd ℂ) z ^ (-(a + b)).toNat * (↑‖z‖ ^ 2) ^ k
  rw [mul_mul_mul_comm, ← pow_add, ← pow_add, h1, h2, ← conj_mul']; /-> ⊢ z ^ ((a + b).toNat + k) * (starRingEnd ℂ) z ^ ((-(a + b)).toNat + k) = … * ((starRingEnd ℂ) z * z) ^ k -/ ring
lemma S.zm (m : ℤ) : S m.natAbs (Zm m) := ((S.clm _).pow _).mono

lemma HD.pow {f f'} (h : HD f f') (n : ℕ) : HD (fun z => f z ^ n) (fun v z => f' v z * (n * f z ^ (n - 1))) :=
  ⟨h.1.pow n, fun v z => by simp [← h.2, D, fderiv_fun_pow n (h.1 z)]; /-> ⊢ ↑n * f z ^ (n - 1) * (fderiv ℝ f z) v = (fderiv ℝ f z) v * (↑n * f z ^ (n - 1)) -/ ring⟩

/-- The Hamiltonian on a function of definite angular momentum. -/
lemma radial_op (Ω β : ℝ) (m : ℤ) {F F' F'' : ℝ → ℝ} (h1 : ∀ t, 0 ≤ t → HasDerivAt F (F' t) t)
    (h2 : ∀ t, 0 ≤ t → HasDerivAt F' (F'' t) t) (z : ℂ) :
    ∑ i, Dm (vs i) (cs Ω β i) (Dm (vs i) (cs Ω β i) fun z => Zm m z * F (‖z‖ ^ 2)) z =
    -2 * (Zm m z * (-2 * ‖z‖ ^ 2 * F'' (‖z‖ ^ 2) - 2 * (m.natAbs + 1) * F' (‖z‖ ^ 2) +
      ((Ω ^ 2 + β ^ 2) * ‖z‖ ^ 2 / 2 - Ω * m) * F (‖z‖ ^ 2) : ℝ)) := by
  have hm : (m : ℝ) = sg m * m.natAbs := by
    unfold sg; split_ifs with h <;> simp [Nat.cast_natAbs]
    --> h : 0 ≤ m  ⊢ ↑m = |↑m|
    · exact (abs_of_nonneg (by exact_mod_cast h)).symm
    --> h : ¬0 ≤ m  ⊢ ↑m = -|↑m|
    · rw [abs_of_neg (by exact_mod_cast not_le.1 h), neg_neg]
  have hs : sg m = 1 ∨ sg m = -1 := by unfold sg; /-> ⊢ (if 0 ≤ m then 1 else -1) = 1 ∨ (if 0 ≤ m then 1 else -1) = -1 -/ split_ifs <;> simp
  rw [hm]; unfold Zm
  --> ⊢ ∑ i, Dm (vs i) (cs Ω β i) (Dm (vs i) (cs Ω β i) fun z => (linL 1 (↑(sg m) * I)) z ^ m.natAbs * ↑(F (‖z‖ ^ 2))) z = -2 * ((linL 1 (↑(sg m) * I)) z ^ m.natAbs * ↑(… + ((Ω ^ 2 + β ^ 2) * ‖z‖ ^ 2 / 2 - Ω * (sg m * ↑m.natAbs)) * F (‖z‖ ^ 2)))
  generalize m.natAbs = n, sg m = σ at hs ⊢
  --> n : ℕ;  σ : ℝ;  hs : σ = 1 ∨ σ = -1
  --> ⊢ ∑ i, Dm (vs i) (cs Ω β i) (Dm (vs i) (cs Ω β i) fun z => (linL 1 (↑σ * I)) z ^ n * ↑(F (‖z‖ ^ 2))) z = -2 * ((linL 1 (↑σ * I)) z ^ n * ↑(-2 * ‖z‖ ^ 2 * F'' (‖z‖ ^ 2) - 2 * (↑n + 1) * F' (‖z‖ ^ 2) + ((Ω ^ 2 + β ^ 2) * ‖z‖ ^ 2 / 2 - Ω * (σ * ↑n)) * F (‖z‖ ^ 2)))
  have Z := HD.clm (linL 1 (σ * I))
  --> Z : HD (fun z => (linL 1 (↑σ * I)) z) fun v x => (linL 1 (↑σ * I)) v
  have d0 := (Z.pow n).mul (HD.radial h1)
  --> d0 : HD (fun z => (linL 1 (↑σ * I)) z ^ n * ↑(F (‖z‖ ^ 2))) fun v z => (linL 1 (↑σ * I)) v * (↑n * (linL 1 (↑σ * I)) z ^ (n - 1)) * ↑(F (‖z‖ ^ 2)) + (linL 1 (↑σ * I)) z ^ n * (2 * lin v z * ↑(F' (‖z‖ ^ 2)))
  have l2 (v) := (HD.const 2).mul (HD.lin v)
  --> l2 : ∀ (v : ℂ), HD (fun z => 2 * lin v z) fun v_1 z => 0 * lin v z + 2 * lin v v_1
  have d1 (v c) := ((((HD.const (linL 1 (σ * I) v)).mul ((HD.const n).mul (Z.pow (n - 1)))).mul (HD.radial h1)).add
    ((Z.pow n).mul ((l2 v).mul (HD.radial h2)))).add ((HD.const I).mul ((HD.lin c).mul d0))
  unfold Dm
  --> ⊢ ∑ i, (D (vs i) (fun z => D (vs i) (fun z => …) z + I * (lin (cs Ω β i) z * (fun z => (linL 1 (↑σ * I)) z ^ n * ↑(F (‖z‖ ^ 2))) z)) z + I * (lin (cs Ω β i) z * (D (vs i) (fun z => (linL 1 (↑σ * I)) z ^ n * ↑(F (‖z‖ ^ 2))) z + I * (lin (cs Ω β i) z * (fun z => (linL 1 (↑σ * I)) z ^ n * ↑(F (‖z‖ ^ 2))) z)))) = …
  simp only [d0.2, (d1 _ _).2]
  generalize F (‖z‖ ^ 2) = a, F' (‖z‖ ^ 2) = b, F'' (‖z‖ ^ 2) = c
  --> a b c : ℝ  ⊢ (long)
  have e : (n : ℂ) * linL 1 (σ * I) z ^ (n - 1) * (z.re + σ * I * z.im) = n * linL 1 (σ * I) z ^ n := by
    cases n <;> simp [linL, pow_succ, mul_assoc]
  generalize linL 1 (σ * I) z = Z at e ⊢
  --> Z : ℂ;  e : ↑n * Z ^ (n - 1) * (↑z.re + ↑σ * I * ↑z.im) = ↑n * Z ^ n  ⊢ (long)
  rw [nsq]
  have s2 : (σ : ℂ) ^ 2 = 1 := by rcases hs with rfl | rfl <;> simp
  have i2 := I_sq
  --> i2 : I ^ 2 = -1  ⊢ (long)
  simp [Fin.sum_univ_four, vs, cs, lin, linL]
  generalize Z ^ n = Z0, Z ^ (n - 1) = Z1, Z ^ (n - 1 - 1) = Z2, ((n - 1 : ℕ) : ℂ) = n1 at e ⊢
  --> Z0 Z1 Z2 n1 : ℂ;  e : ↑n * Z1 * (↑z.re + ↑σ * I * ↑z.im) = ↑n * Z0  ⊢ (long)
  clear * - e s2 i2
  grobner

lemma S.gauss {s : ℝ} (hs : 0 < s) (k : ℤ) : S k fun z => (Real.exp (-s * ‖z‖ ^ 2) : ℂ) := by
  intro n
  --> n : ℕ  ⊢ Sm n k fun z => ↑(Real.exp (-s * ‖z‖ ^ 2))
  induction n generalizing k with
  --> ⊢ Sm 0 k fun z => ↑(Real.exp (-s * ‖z‖ ^ 2))
  | zero => trivial
  | succ n ih =>
    --> ih : ∀ (k : ℤ), Sm n k fun z => ↑(Real.exp (-s * ‖z‖ ^ 2))
    --> ⊢ Sm (n + 1) k fun z => ↑(Real.exp (-s * ‖z‖ ^ 2))
    refine ⟨ofRealCLM.contDiff.comp (contDiff_const.mul (contDiff_norm_sq ℂ)).exp,
      ⟨Real.exp (k.natAbs ^ 2 / (4 * s)), by positivity, fun z => ?_⟩, fun v => ?_⟩
    --> z : ℂ
    --> ⊢ ‖(fun z => ↑(Real.exp (-s * ‖z‖ ^ 2))) z‖ ≤ Real.exp (↑k.natAbs ^ 2 / (4 * s)) * (1 + ‖z‖) ^ k
    · refine le_trans ?_ (mul_le_mul_of_nonneg_left (zpow_le_zpow_right₀ (by simp) (show -(k.natAbs : ℤ) ≤ k by omega)) (by positivity))
      --> ⊢ ‖(fun z => ↑(Real.exp (-s * ‖z‖ ^ 2))) z‖ ≤ Real.exp (↑k.natAbs ^ 2 / (4 * s)) * (1 + ‖z‖) ^ (-↑k.natAbs)
      generalize k.natAbs = j
      --> j : ℕ  ⊢ ‖(fun z => ↑(Real.exp (-s * ‖z‖ ^ 2))) z‖ ≤ Real.exp (↑j ^ 2 / (4 * s)) * (1 + ‖z‖) ^ (-↑j)
      rw [norm_real, Real.norm_of_nonneg (by positivity), zpow_neg, zpow_natCast, le_mul_inv_iff₀ (by positivity)]
      --> ⊢ Real.exp (-s * ‖z‖ ^ 2) * (1 + ‖z‖) ^ j ≤ Real.exp (↑j ^ 2 / (4 * s))
      calc _ ≤ Real.exp (-s * ‖z‖ ^ 2) * Real.exp ‖z‖ ^ j := by gcongr; /-> ⊢ 1 + ‖z‖ ≤ Real.exp ‖z‖ -/ linarith [Real.add_one_le_exp ‖z‖]
        _ ≤ _ := by
          rw [← Real.exp_nat_mul, ← Real.exp_add, Real.exp_le_exp, le_div_iff₀ (by positivity)]
          --> ⊢ (-s * ‖z‖ ^ 2 + ↑j * ‖z‖) * (4 * s) ≤ ↑j ^ 2
          linarith [sq_nonneg (2 * s * ‖z‖ - j)]
    --> v : ℂ  ⊢ Sm n k (D v fun z => ↑(Real.exp (-s * ‖z‖ ^ 2)))
    rw [(HD.radial fun t _ => ((hasDerivAt_id' t).const_mul (-s)).exp).eq]
    --> ⊢ Sm n k fun z => 2 * GP.lin v z * ↑(Real.exp (-s * ‖z‖ ^ 2) * (-s * 1))
    convert ((S.lin v).cmul (-2 * s) n).mul (ih (k - 1)) (j := k) (by omega) using 2
    --> ⊢ 2 * GP.lin v x✝ * ↑(Real.exp (-s * ‖x✝‖ ^ 2) * (-s * 1)) = -2 * ↑s * GP.lin v x✝ * ↑(Real.exp (-s * ‖x✝‖ ^ 2))
    push_cast; /-> ⊢ 2 * GP.lin v x✝ * (cexp (-↑s * ↑‖x✝‖ ^ 2) * (-↑s * 1)) = -2 * ↑s * GP.lin v x✝ * cexp (-↑s * ↑‖x✝‖ ^ 2) -/ ring

section
open Polynomial

def lagP (m : ℕ) : ℕ → ℝ[X]
  | 0 => 1
  | n + 1 => (X - (n : ℝ[X]) - (m : ℝ[X]) - 1) * lagP m n - X * derivative (lagP m n)

lemma lagP_ode (m n : ℕ) : X * derivative (derivative (lagP m n)) + ((m : ℝ[X]) + 1 - X) * derivative (lagP m n) + (n : ℝ[X]) * lagP m n = 0 := by
  induction n with
  --> ⊢ X * derivative (derivative (lagP m 0)) + (↑m + 1 - X) * derivative (lagP m 0) + ↑0 * lagP m 0 = 0
  | zero => simp [lagP]
  | succ n ih =>
    --> ih : X * derivative (derivative (lagP m n)) + (↑m + 1 - X) * derivative (lagP m n) + ↑n * lagP m n = 0
    --> ⊢ X * derivative (derivative (lagP m (n + 1))) + (↑m + 1 - X) * derivative (lagP m (n + 1)) + ↑(n + 1) * lagP m (n + 1) = 0
    have d := congrArg derivative ih
    --> d : derivative (X * derivative (derivative (lagP m n)) + (↑m + 1 - X) * derivative (lagP m n) + ↑n * lagP m n) = derivative 0
    simp [lagP] at d ⊢
    --> d : derivative (derivative (lagP m n)) + X * derivative (derivative (derivative (lagP m n))) + (-derivative (lagP m n) + (↑m + 1 - X) * derivative (derivative (lagP m n))) + ↑n * derivative (lagP m n) = 0
    --> ⊢ (long)
    linear_combination (X - n - m - 2) * ih - X * d

def bb (m n : ℕ) : ℝ := √((n * (n + m) : ℕ) : ℝ)
def kk (m : ℕ) : ℕ → ℝ
  | 0 => 1 / √(m.factorial : ℝ)
  | n + 1 => kk m n / bb m (n + 1)
def lag (m n : ℕ) (x : ℝ) : ℝ := kk m n * (lagP m n).eval x

lemma bb_pos (m n : ℕ) : 0 < bb m (n + 1) := by unfold bb; /-> ⊢ 0 < √↑((n + 1) * (n + 1 + m)) -/ positivity
@[simp] lemma bb_zero (m : ℕ) : bb m 0 = 0 := by simp [bb]

lemma lag_rec (m n : ℕ) (x : ℝ) :
    x * lag m n x = bb m (n + 1) * lag m (n + 1) x + (2 * n + m + 1) * lag m n x + bb m n * lag m (n - 1) x := by
  have e (n) : kk m n = bb m (n + 1) * kk m (n + 1) := by have := bb_pos m n; rw [kk]; /-> this : 0 < bb m (n + 1)  ⊢ kk m n = bb m (n + 1) * (kk m n / bb m (n + 1)) -/ field_simp
  unfold lag
  --> ⊢ x * (kk m n * eval x (lagP m n)) = bb m (n + 1) * (kk m (n + 1) * eval x (lagP m (n + 1))) + (2 * ↑n + ↑m + 1) * (kk m n * eval x (lagP m n)) + bb m n * (kk m (n - 1) * eval x (lagP m (n - 1)))
  rw [← mul_assoc (bb m (n + 1)), ← e]
  --> ⊢ x * (kk m n * eval x (lagP m n)) = kk m n * eval x (lagP m (n + 1)) + … + …
  cases n with
  --> ⊢ x * (kk m 0 * eval x (lagP m 0)) = kk m 0 * eval x (lagP m (0 + 1)) + (2 * ↑0 + ↑m + 1) * (kk m 0 * eval x (lagP m 0)) + bb m 0 * (kk m (0 - 1) * eval x (lagP m (0 - 1)))
  | zero => simp [lagP]; /-> ⊢ x * kk m 0 = kk m 0 * (x - ↑m - 1) + (↑m + 1) * kk m 0 -/ ring
  | succ n =>
    --> ⊢ x * (kk m (n + 1) * eval x (lagP m (n + 1))) = kk m (n + 1) * eval x (lagP m (n + 1 + 1)) + (2 * ↑(n + 1) + ↑m + 1) * (kk m (n + 1) * eval x (lagP m (n + 1))) + bb m (n + 1) * (kk m (n + 1 - 1) * eval x (lagP m (n + 1 - 1)))
    have b : bb m (n + 1) ^ 2 = (n + 1) * (n + 1 + m) := by rw [bb, Real.sq_sqrt (by positivity)]; /-> ⊢ ↑((n + 1) * (n + 1 + m)) = (↑n + 1) * (↑n + 1 + ↑m) -/ simp
    have o := congrArg (eval x) (lagP_ode m n)
    --> o : eval x (X * derivative (derivative (lagP m n)) + (↑m + 1 - X) * derivative (lagP m n) + ↑n * lagP m n) = eval x 0
    rw [Nat.add_sub_cancel, e n]
    --> ⊢ … = … + bb m (n + 1) * (bb m (n + 1) * kk m (n + 1) * eval x (lagP m n))
    simp [lagP] at o ⊢
    --> o : x * eval x (derivative (derivative (lagP m n))) + (↑m + 1 - x) * eval x (derivative (lagP m n)) + ↑n * eval x (lagP m n) = 0
    --> ⊢ (long)
    linear_combination (-kk m (n + 1) * x) * o - kk m (n + 1) * eval x (lagP m n) * b

/-- A polynomial of degree at most `d` and angular momentum `m`, times `exp (-s |z|²)`. -/
def Md (m : ℤ) (d : ℕ) (s : ℝ) (f : ℂ → ℂ) : Prop :=
  ∃ P : ℝ[X], 2 * P.natDegree + m.natAbs ≤ d ∧ ∀ z, f z = Zm m z * (P.eval (‖z‖ ^ 2) * Real.exp (-s * ‖z‖ ^ 2) : ℝ)

variable {m m' m'' : ℤ} {d d' : ℕ} {s s' s'' w : ℝ} {f g : ℂ → ℂ}

lemma Md.mul (h : Md m d s f) (h' : Md m' d' s' g) (hm : m + m' = m'') (hs : s + s' = s'') :
    Md m'' (d + d') s'' fun z => f z * g z := by
  subst hm hs
  --> ⊢ Md (m + m') (d + d') (s + s') fun z => f z * g z
  obtain ⟨P, p, e⟩ := h
  --> P : ℝ[X];  p : 2 * P.natDegree + m.natAbs ≤ d
  --> e : ∀ (z : ℂ), f z = Zm m z * ↑(eval (‖z‖ ^ 2) P * Real.exp (-s * ‖z‖ ^ 2))
  obtain ⟨Q, q, e'⟩ := h'
  --> Q : ℝ[X];  q : 2 * Q.natDegree + m'.natAbs ≤ d'
  --> e' : ∀ (z : ℂ), g z = Zm m' z * ↑(eval (‖z‖ ^ 2) Q * Real.exp (-s' * ‖z‖ ^ 2))
  obtain ⟨k, hk, ez⟩ := Zm_mul m m'
  --> k : ℕ;  hk : m.natAbs + m'.natAbs = (m + m').natAbs + 2 * k
  --> ez : ∀ (z : ℂ), Zm m z * Zm m' z = Zm (m + m') z * (↑‖z‖ ^ 2) ^ k
  refine ⟨P * Q * X ^ k, ?_, fun z => ?_⟩
  --> ⊢ 2 * (P * Q * X ^ k).natDegree + (m + m').natAbs ≤ d + d'
  · have := natDegree_mul_le_of_le (natDegree_mul_le (p := P) (q := Q)) (natDegree_X_pow_le (R := ℝ) k); /-> this : (P * Q * X ^ k).natDegree ≤ P.natDegree + Q.natDegree + k -/ omega
  --> z : ℂ
  --> ⊢ (fun z => f z * g z) z = Zm (m + m') z * ↑(eval (‖z‖ ^ 2) (P * Q * X ^ k) * Real.exp (-(s + s') * ‖z‖ ^ 2))
  simp only [e, e']; rw [mul_mul_mul_comm, ez, neg_add, add_mul, Real.exp_add]; simp; /-> ⊢ Zm (m + m') z * (↑‖z‖ ^ 2) ^ k * (↑(eval (‖z‖ ^ 2) P) * cexp (-(↑s * ↑‖z‖ ^ 2)) * (↑(eval (‖z‖ ^ 2) Q) * cexp (-(↑s' * ↑‖z‖ ^ 2)))) = Zm (m + m') z * (↑(eval (‖z‖ ^ 2) P) * ↑(eval (‖z‖ ^ 2) Q) * (↑‖z‖ ^ 2) ^ k * (cexp (-(↑s * ↑‖z‖ ^ 2)) * cexp (-(↑s' * ↑‖z‖ ^ 2)))) -/ ring
lemma Md.cj (h : Md m d s f) : Md (-m) d s fun z => conj (f z) := by
  obtain ⟨P, p, e⟩ := h
  --> P : ℝ[X];  p : 2 * P.natDegree + m.natAbs ≤ d
  --> e : ∀ (z : ℂ), f z = Zm m z * ↑(eval (‖z‖ ^ 2) P * Real.exp (-s * ‖z‖ ^ 2))
  exact ⟨P, by omega, fun z => by simp only [e, map_mul, Zm_conj, conj_ofReal]⟩
lemma Md.mono (h : Md m d s f) (hd : d ≤ d') : Md m d' s f := let ⟨P, p, e⟩ := h; ⟨P, by omega, e⟩
lemma Md.sum {F : ℕ → ℂ → ℂ} (a : ℕ → ℝ) (N : ℕ) (h0 : m.natAbs ≤ d) (h : ∀ n < N, Md m d s (F n)) :
    Md m d s fun z => ∑ n ∈ range N, a n * F n z := by
  induction N with
  --> h : ∀ n < 0, Md m d s (F n)  ⊢ Md m d s fun z => ∑ n ∈ range 0, ↑(a n) * F n z
  | zero => exact ⟨0, by simpa, by simp⟩
  | succ N ih =>
    --> ih : (∀ n < N, Md m d s (F n)) → Md m d s fun z => ∑ n ∈ range N, ↑(a n) * F n z
    --> h : ∀ n < N + 1, Md m d s (F n)  ⊢ Md m d s fun z => ∑ n ∈ range (N + 1), ↑(a n) * F n z
    obtain ⟨P, p, e⟩ := ih fun n hn => h n (by omega)
    --> P : ℝ[X];  p : 2 * P.natDegree + m.natAbs ≤ d
    --> e : ∀ (z : ℂ), (fun z => ∑ n ∈ range N, ↑(a n) * F n z) z = Zm m z * ↑(eval (‖z‖ ^ 2) P * Real.exp (-s * ‖z‖ ^ 2))
    obtain ⟨Q, q, e'⟩ := h N (by omega)
    --> Q : ℝ[X];  q : 2 * Q.natDegree + m.natAbs ≤ d
    --> e' : ∀ (z : ℂ), F N z = Zm m z * ↑(eval (‖z‖ ^ 2) Q * Real.exp (-s * ‖z‖ ^ 2))
    refine ⟨P + C (a N) * Q, ?_, fun z => ?_⟩
    --> ⊢ 2 * (P + C (a N) * Q).natDegree + m.natAbs ≤ d
    · have := natDegree_add_le P (C (a N) * Q); have := natDegree_C_mul_le (a N) Q; /-> this✝ : (P + C (a N) * Q).natDegree ≤ max P.natDegree (C (a N) * Q).natDegree;  this : (C (a N) * Q).natDegree ≤ Q.natDegree -/ omega
    --> z : ℂ
    --> ⊢ (fun z => ∑ n ∈ range (N + 1), ↑(a n) * F n z) z = Zm m z * ↑(eval (‖z‖ ^ 2) (P + C (a N) * Q) * Real.exp (-s * ‖z‖ ^ 2))
    simp only at e
    --> e : ∀ (z : ℂ), ∑ n ∈ range N, ↑(a n) * F n z = Zm m z * ↑(eval (‖z‖ ^ 2) P * Real.exp (-s * ‖z‖ ^ 2))
    simp only [sum_range_succ, e, e']; simp; /-> ⊢ Zm m z * (↑(eval (‖z‖ ^ 2) P) * cexp (-(↑s * ↑‖z‖ ^ 2))) + ↑(a N) * (Zm m z * (↑(eval (‖z‖ ^ 2) Q) * cexp (-(↑s * ↑‖z‖ ^ 2)))) = Zm m z * ((↑(eval (‖z‖ ^ 2) P) + ↑(a N) * ↑(eval (‖z‖ ^ 2) Q)) * cexp (-(↑s * ↑‖z‖ ^ 2))) -/ ring
lemma Md.S (h : Md m d s f) (hs : 0 < s) (k : ℤ) : GP.S k f := by
  obtain ⟨P, -, e⟩ := h
  --> P : ℝ[X];  e : ∀ (z : ℂ), f z = Zm m z * ↑(eval (‖z‖ ^ 2) P * Real.exp (-s * ‖z‖ ^ 2))
  have t : GP.S 2 fun z : ℂ => conj z * z := (S.clm (.id ℝ ℂ)).cj.mul (S.clm (.id ℝ ℂ))
  have := (S.zm m).mul (j := k) (S.sum (range (P.natDegree + 1)) fun i =>
    ((t.pow i).cmul (P.coeff i)).mul (j := k - m.natAbs) (S.gauss hs (k - m.natAbs - i * 2)))
  --> this : GP.S k fun z => Zm m z * ∑ i ∈ range (P.natDegree + 1), ↑(P.coeff i) * ((starRingEnd ℂ) z * z) ^ i * ↑(Real.exp (-s * ‖z‖ ^ 2))
  convert this using 2 with z
  --> z : ℂ
  --> ⊢ f z = Zm m z * ∑ i ∈ range (P.natDegree + 1), ↑(P.coeff i) * ((starRingEnd ℂ) z * z) ^ i * ↑(Real.exp (-s * ‖z‖ ^ 2))
  rw [e, eval_eq_sum_range, Finset.sum_mul]; /-> ⊢ Zm m z * ↑(∑ i ∈ range (P.natDegree + 1), P.coeff i * (‖z‖ ^ 2) ^ i * Real.exp (-s * ‖z‖ ^ 2)) = … -/ simp [conj_mul']
lemma Md.rot (h : Md m d s f) (τ : Circle) (z : ℂ) : f (τ * z) = (τ : ℂ) ^ m * f z := by
  obtain ⟨P, -, e⟩ := h
  --> P : ℝ[X];  e : ∀ (z : ℂ), f z = Zm m z * ↑(eval (‖z‖ ^ 2) P * Real.exp (-s * ‖z‖ ^ 2))
  simp only [e, Zm_rot, norm_mul, Circle.norm_coe, one_mul, mul_assoc]
lemma Md.int_zero (h : Md m d s f) (hm : m ≠ 0) : ∫ z, f z = 0 := by
  have := int_rot (Circle.exp (Real.pi / m)) f
  --> this : ∫ (z : ℂ), f (↑(Circle.exp (Real.pi / ↑m)) * z) = ∫ (z : ℂ), f z
  have e : ((Circle.exp (Real.pi / m) : Circle) : ℂ) ^ m = -1 := by
    rw [Circle.coe_exp, ← exp_int_mul, ← exp_pi_mul_I]; congr 1; push_cast; /-> ⊢ ↑m * (↑Real.pi / ↑m * I) = ↑Real.pi * I -/ field_simp
  simp only [h.rot, integral_const_mul, e] at this
  --> this : -1 * ∫ (a : ℂ), f a = ∫ (a : ℂ), f a
  linear_combination -this / 2

lemma gauss_moment (hs : 0 < s) (k : ℕ) :
    ∫ z : ℂ, (((‖z‖ ^ 2) ^ k * Real.exp (-s * ‖z‖ ^ 2) : ℝ) : ℂ) = (Real.pi / s ^ (k + 1) * k.factorial : ℝ) := by
  have := Complex.integral_rpow_mul_exp_neg_mul_rpow (p := 2) (q := (2 * k : ℕ)) (by norm_num)
    (by linarith [(2 * k).cast_nonneg (α := ℝ)]) hs
  --> this : ∫ (x : ℂ), ‖x‖ ^ ↑(2 * k) * Real.exp (-s * ‖x‖ ^ 2) = 2 * Real.pi / 2 * s ^ (-(↑(2 * k) + 2) / 2) * Real.Gamma ((↑(2 * k) + 2) / 2)
  rw [neg_div, show (((2 * k : ℕ) : ℝ) + 2) / 2 = k + 1 by push_cast; ring, Real.Gamma_nat_eq_factorial, Real.rpow_neg hs.le,
    ← Nat.cast_succ] at this
  --> this : ∫ (x : ℂ), ‖x‖ ^ ↑(2 * k) * Real.exp (-s * ‖x‖ ^ 2) = 2 * Real.pi / 2 * (s ^ ↑k.succ)⁻¹ * ↑k.factorial
  simp only [Real.rpow_natCast, Real.rpow_two, pow_mul] at this
  --> this : ∫ (x : ℂ), (‖x‖ ^ 2) ^ k * Real.exp (-s * ‖x‖ ^ 2) = 2 * Real.pi / 2 * (s ^ k.succ)⁻¹ * ↑k.factorial
  rw [integral_complex_ofReal, this]; congr 1; simp only [Nat.succ_eq_add_one]; /-> ⊢ 2 * Real.pi / 2 * (s ^ (k + 1))⁻¹ * ↑k.factorial = Real.pi / s ^ (k + 1) * ↑k.factorial -/ ring

/-- A rule that integrates `exp (-x)` times any polynomial of degree below `N`. -/
def Rule (N : ℕ) (x W : ℕ → ℝ) : Prop := (∀ q < N, 0 < x q) ∧ ∀ k < N, ∑ q ∈ range N, W q * x q ^ k = k.factorial

lemma Md.quad {N x W} (R : Rule N x W) (h : Md 0 d s f) (hs : 0 < s) (hd : d < 2 * N) :
    ∫ z, f z = ∑ q ∈ range N, (W q * Real.exp (x q) * Real.pi / s : ℝ) * f (√(x q / s) : ℝ) := by
  obtain ⟨P, p, e⟩ := h
  --> P : ℝ[X];  p : 2 * P.natDegree + Int.natAbs 0 ≤ d
  --> e : ∀ (z : ℂ), f z = Zm 0 z * ↑(eval (‖z‖ ^ 2) P * Real.exp (-s * ‖z‖ ^ 2))
  have e' (z) : f z = ∑ k ∈ range N, P.coeff k * (((‖z‖ ^ 2) ^ k * Real.exp (-s * ‖z‖ ^ 2) : ℝ) : ℂ) := by
    rw [e, eval_eq_sum_range' (n := N) (by omega)]; /-> ⊢ Zm 0 z * ↑((∑ i ∈ range N, P.coeff i * (‖z‖ ^ 2) ^ i) * Real.exp (-s * ‖z‖ ^ 2)) = … -/ simp [Zm, Finset.sum_mul, mul_assoc]
  simp only [e', Finset.mul_sum]
  --> ⊢ ∫ (z : ℂ), ∑ k ∈ range N, ↑(P.coeff k) * ↑((‖z‖ ^ 2) ^ k * Real.exp (-s * ‖z‖ ^ 2)) = ∑ x_1 ∈ range N, ∑ i ∈ range N, ↑(W x_1 * Real.exp (x x_1) * Real.pi / s) * (↑(P.coeff i) * ↑((‖↑√(x x_1 / s)‖ ^ 2) ^ i * Real.exp (-s * ‖↑√(x x_1 / s)‖ ^ 2)))
  rw [integral_finsetSum, sum_comm]
  swap
  --> ⊢ ∀ i ∈ range N, Integrable (fun z => ↑(P.coeff i) * ↑((‖z‖ ^ 2) ^ i * Real.exp (-s * ‖z‖ ^ 2))) volume
  · exact fun k _ => (Md.S (m := 0) (d := 2 * k) ⟨X ^ k, by simp, by simp [Zm]⟩ hs _).int.const_mul _
  --> ⊢ ∑ i ∈ range N, ∫ (a : ℂ), ↑(P.coeff i) * ↑((‖a‖ ^ 2) ^ i * Real.exp (-s * ‖a‖ ^ 2)) = ∑ y ∈ range N, ∑ x_1 ∈ range N, … * (↑(P.coeff y) * ↑((‖↑√(x x_1 / s)‖ ^ 2) ^ y * Real.exp (-s * ‖↑√(x x_1 / s)‖ ^ 2)))
  refine sum_congr rfl fun k hk => ?_
  --> k : ℕ;  hk : k ∈ range N
  --> ⊢ ∫ (a : ℂ), ↑(P.coeff k) * ↑((‖a‖ ^ 2) ^ k * Real.exp (-s * ‖a‖ ^ 2)) = ∑ x_1 ∈ range N, … * (↑(P.coeff k) * ↑((‖↑√(x x_1 / s)‖ ^ 2) ^ k * Real.exp (-s * ‖↑√(x x_1 / s)‖ ^ 2)))
  rw [integral_const_mul, gauss_moment hs, ← R.2 k (mem_range.1 hk)]
  --> ⊢ ↑(P.coeff k) * ↑(Real.pi / s ^ (k + 1) * ∑ q ∈ range N, W q * x q ^ k) = …
  norm_cast
  --> ⊢ P.coeff k * … = ∑ i ∈ range N, W i * Real.exp (x i) * Real.pi / s * (P.coeff k * ((‖√(x i / s)‖ ^ 2) ^ k * Real.exp (-s * ‖√(x i / s)‖ ^ 2)))
  simp only [Finset.mul_sum]
  --> ⊢ ∑ i ∈ range N, P.coeff k * (Real.pi / s ^ (k + 1) * (W i * x i ^ k)) = …
  refine sum_congr rfl fun q hq => ?_
  --> q : ℕ;  hq : q ∈ range N
  --> ⊢ P.coeff k * (Real.pi / s ^ (k + 1) * (W q * x q ^ k)) = W q * Real.exp (x q) * Real.pi / s * (P.coeff k * ((‖√(x q / s)‖ ^ 2) ^ k * Real.exp (-s * ‖√(x q / s)‖ ^ 2)))
  have := R.1 q (mem_range.1 hq)
  --> this : 0 < x q
  rw [Real.norm_eq_abs, sq_abs, Real.sq_sqrt (by positivity), show -s * (x q / s) = -x q by field_simp, Real.exp_neg, div_pow]
  --> ⊢ … = W q * Real.exp (x q) * Real.pi / s * (P.coeff k * (x q ^ k / s ^ k * (Real.exp (x q))⁻¹))
  field_simp; /-> ⊢ P.coeff k * W q * s * s ^ k = P.coeff k * s ^ (k + 1) * W q -/ ring

def hrad (w : ℝ) (m n : ℕ) (t : ℝ) : ℝ := √(w ^ (m + 1) / Real.pi) * lag m n (w * t) * Real.exp (-(w / 2) * t)
def hfun (w : ℝ) (m : ℤ) (n : ℕ) (z : ℂ) : ℂ := Zm m z * hrad w m.natAbs n (‖z‖ ^ 2)

lemma hfun_md (w : ℝ) (m : ℤ) (n : ℕ) : Md m (2 * n + m.natAbs) (w / 2) (hfun w m n) := by
  refine ⟨C (√(w ^ (m.natAbs + 1) / Real.pi) * kk m.natAbs n) * (lagP m.natAbs n).comp (C w * X), ?_, fun z => ?_⟩
  --> ⊢ 2 * (C (√(w ^ (m.natAbs + 1) / Real.pi) * kk m.natAbs n) * (lagP m.natAbs n).comp (C w * X)).natDegree + m.natAbs ≤ 2 * n + m.natAbs
  · have a : (lagP m.natAbs n).natDegree ≤ n := by
      induction n with
      --> ⊢ (lagP m.natAbs 0).natDegree ≤ 0
      | zero => simp [lagP]
      | succ n ih =>
        --> ih : (lagP m.natAbs n).natDegree ≤ n  ⊢ (lagP m.natAbs (n + 1)).natDegree ≤ n + 1
        have := (natDegree_derivative_le (lagP m.natAbs n)).trans ((Nat.sub_le _ _).trans ih)
        --> this : (derivative (lagP m.natAbs n)).natDegree ≤ n
        rw [lagP, add_comm n]
        --> ⊢ ((X - ↑n - ↑m.natAbs - 1) * lagP m.natAbs n - X * derivative (lagP m.natAbs n)).natDegree ≤ 1 + n
        exact (natDegree_sub_le _ _).trans (max_le (natDegree_mul_le_of_le (by compute_degree) ih) (natDegree_mul_le_of_le natDegree_X_le this))
    have b := (natDegree_comp_le (p := lagP m.natAbs n) (q := C w * X)).trans (Nat.mul_le_mul a (show _ ≤ 1 by compute_degree))
    --> b : ((lagP m.natAbs n).comp (C w * X)).natDegree ≤ n * 1
    have := (natDegree_C_mul_le (√(w ^ (m.natAbs + 1) / Real.pi) * kk m.natAbs n) _).trans b
    --> this : (C (√(w ^ (m.natAbs + 1) / Real.pi) * kk m.natAbs n) * (lagP m.natAbs n).comp (C w * X)).natDegree ≤ n * 1
    omega
  --> z : ℂ
  --> ⊢ hfun w m n z = Zm m z * ↑(eval (‖z‖ ^ 2) (C (√(w ^ (m.natAbs + 1) / Real.pi) * kk m.natAbs n) * (lagP m.natAbs n).comp (C w * X)) * Real.exp (-(w / 2) * ‖z‖ ^ 2))
  · simp only [hfun, hrad, lag, eval_mul, eval_C, eval_comp, eval_X, mul_assoc]

lemma hrad_rec (w : ℝ) (m n : ℕ) (t : ℝ) : w * t * hrad w m n t =
    bb m (n + 1) * hrad w m (n + 1) t + (2 * n + m + 1) * hrad w m n t + bb m n * hrad w m (n - 1) t := by
  unfold hrad; /-> ⊢ w * t * (√(w ^ (m + 1) / Real.pi) * lag m n (w * t) * Real.exp (-(w / 2) * t)) = bb m (n + 1) * (√(w ^ (m + 1) / Real.pi) * lag m (n + 1) (w * t) * Real.exp (-(w / 2) * t)) + (2 * ↑n + ↑m + 1) * (√(w ^ (m + 1) / Real.pi) * lag m n (w * t) * Real.exp (-(w / 2) * t)) + bb m n * (√(w ^ (m + 1) / Real.pi) * lag m (n - 1) (w * t) * Real.exp (-(w / 2) * t)) -/ linear_combination √(w ^ (m + 1) / Real.pi) * Real.exp (-(w / 2) * t) * lag_rec m n (w * t)

lemma Md.span (hw : 0 < w) (h : Md m d (w / 2) f) {N : ℕ} (hd : d < 2 * N + m.natAbs) :
    ∃ a : ℕ → ℝ, ∀ z, f z = ∑ n ∈ range N, a n * hfun w m n z := by
  obtain ⟨P, p, e⟩ := h
  --> P : ℝ[X];  p : 2 * P.natDegree + m.natAbs ≤ d
  --> e : ∀ (z : ℂ), f z = Zm m z * ↑(eval (‖z‖ ^ 2) P * Real.exp (-(w / 2) * ‖z‖ ^ 2))
  let Sp (N : ℕ) := Submodule.span ℝ (hrad w m.natAbs '' (range N : Finset ℕ))
  have mem {n N} (h : n < N) : hrad w m.natAbs n ∈ Sp N := Submodule.subset_span ⟨n, by simpa, rfl⟩
  have key (k N : ℕ) (h : k < N) : (fun t => t ^ k * Real.exp (-(w / 2) * t)) ∈ Sp N := by
    induction k generalizing N with
    | zero =>
      --> h : 0 < N  ⊢ (fun t => t ^ 0 * Real.exp (-(w / 2) * t)) ∈ Sp N
      refine (Submodule.smul_mem_iff _ (show √(w ^ (m.natAbs + 1) / Real.pi) * kk m.natAbs 0 ≠ 0 by unfold kk; positivity)).1 ?_
      --> ⊢ ((√(w ^ (m.natAbs + 1) / Real.pi) * kk m.natAbs 0) • fun t => t ^ 0 * Real.exp (-(w / 2) * t)) ∈ Sp N
      convert mem h using 1; ext t; /-> t : ℝ  ⊢ … t = hrad w m.natAbs 0 t -/ simp [hrad, lag, lagP]
    | succ k ih =>
      --> ih : ∀ (N : ℕ), k < N → (fun t => t ^ k * Real.exp (-(w / 2) * t)) ∈ Sp N;  h : k + 1 < N
      --> ⊢ (fun t => t ^ (k + 1) * Real.exp (-(w / 2) * t)) ∈ Sp N
      have : Sp (k + 1) ≤ (Sp N).comap (LinearMap.mulLeft ℝ fun t : ℝ => w * t) := by
        refine Submodule.span_le.2 ?_
        --> ⊢ hrad w m.natAbs '' ↑(range (k + 1)) ⊆ ↑(Submodule.comap (LinearMap.mulLeft ℝ fun t => w * t) (Sp N))
        rintro _ ⟨n, hn, rfl⟩
        --> n : ℕ;  hn : n ∈ ↑(range (k + 1))
        --> ⊢ hrad w m.natAbs n ∈ ↑(Submodule.comap (LinearMap.mulLeft ℝ fun t => w * t) (Sp N))
        have hn : n < k + 1 := mem_range.1 hn
        show _ ∈ Sp N
        --> ⊢ (LinearMap.mulLeft ℝ fun t => w * t) (hrad w m.natAbs n) ∈ Sp N
        convert (Sp N).add_mem ((Sp N).add_mem ((Sp N).smul_mem (bb m.natAbs (n + 1)) (mem (n := n + 1) (by omega)))
          ((Sp N).smul_mem (2 * n + m.natAbs + 1) (mem (n := n) (by omega)))) ((Sp N).smul_mem (bb m.natAbs n) (mem (n := n - 1) (by omega))) using 1
        --> ⊢ … = bb m.natAbs (n + 1) • hrad w m.natAbs (n + 1) + (2 * ↑n + ↑m.natAbs + 1) • hrad w m.natAbs n + bb m.natAbs n • hrad w m.natAbs (n - 1)
        ext t; /-> t : ℝ  ⊢ … (hrad w m.natAbs n) t = (… + …) t -/ exact hrad_rec ..
      refine (Submodule.smul_mem_iff _ hw.ne').1 ?_
      --> ⊢ (w • fun t => t ^ (k + 1) * Real.exp (-(w / 2) * t)) ∈ Sp N
      convert Submodule.mem_comap.1 (this (ih (k + 1) (by omega))) using 1
      --> ⊢ … = (LinearMap.mulLeft ℝ fun t => w * t) fun t => t ^ k * Real.exp (-(w / 2) * t)
      ext t; simp; /-> t : ℝ  ⊢ w * (t ^ (k + 1) * Real.exp (-(w / 2 * t))) = w * t * (t ^ k * Real.exp (-(w / 2 * t))) -/ ring
  obtain ⟨a, ha⟩ := (Submodule.mem_span_image_finset_iff_exists_fun' ℝ).1
    ((Sp N).sum_mem (t := range N) fun k hk => (Sp N).smul_mem (P.coeff k) (key k N (mem_range.1 hk)))
  --> a : ℕ → ℝ
  --> ha : ∑ i ∈ range N, a i • hrad w m.natAbs i = ∑ i ∈ range N, P.coeff i • fun t => t ^ i * Real.exp (-(w / 2) * t)
  refine ⟨a, fun z => ?_⟩
  --> z : ℂ
  have := congrFun ha (‖z‖ ^ 2)
  --> this : (∑ i ∈ range N, a i • hrad w m.natAbs i) (‖z‖ ^ 2) = (∑ i ∈ range N, P.coeff i • fun t => t ^ i * Real.exp (-(w / 2) * t)) (‖z‖ ^ 2)
  simp only [Finset.sum_apply, Pi.smul_apply, smul_eq_mul, ← mul_assoc] at this
  --> this : ∑ x ∈ range N, a x * hrad w m.natAbs x (‖z‖ ^ 2) = ∑ x ∈ range N, P.coeff x * (‖z‖ ^ 2) ^ x * Real.exp (-(w / 2) * ‖z‖ ^ 2)
  rw [e, eval_eq_sum_range' (n := N) (by omega), Finset.sum_mul, ← this]
  --> ⊢ Zm m z * ↑(∑ x ∈ range N, a x * hrad w m.natAbs x (‖z‖ ^ 2)) = ∑ n ∈ range N, ↑(a n) * hfun w m n z
  simp [hfun, Finset.mul_sum, mul_left_comm]

lemma hfun_op (Ω β w : ℝ) (m : ℤ) (n : ℕ) (z : ℂ) :
    ∑ i, Dm (vs i) (cs Ω β i) (Dm (vs i) (cs Ω β i) (hfun w m n)) z =
    -2 * ((w * (2 * n + m.natAbs + 1) - Ω * m + (Ω ^ 2 + β ^ 2 - w ^ 2) / 2 * ‖z‖ ^ 2 : ℝ) * hfun w m n z) := by
  let c := √(w ^ (m.natAbs + 1) / Real.pi)
  let F (P : ℝ[X]) (t : ℝ) := c * (kk m.natAbs n * P.eval (w * t)) * Real.exp (-(w / 2) * t)
  have d (P : ℝ[X]) (t : ℝ) (_ : 0 ≤ t) : HasDerivAt (F P) (F (C w * (derivative P - C (1 / 2) * P)) t) t := by
    refine (((((P.hasDerivAt _).comp t ((hasDerivAt_id' t).const_mul w)).const_mul _).const_mul c).mul
      ((hasDerivAt_id' t).const_mul _).exp).congr_deriv ?_
    --> ⊢ c * (kk m.natAbs n * (eval (w * t) (derivative P) * (w * 1))) * Real.exp (-(w / 2) * t) + c * (kk m.natAbs n * ((fun x => eval x P) ∘ fun y => w * y) t) * (Real.exp (-(w / 2) * t) * (-(w / 2) * 1)) = F … t
    simp [F]; /-> ⊢ c * (kk m.natAbs n * (eval (w * t) (derivative P) * w)) * Real.exp (-(w / 2 * t)) + -(c * (kk m.natAbs n * eval (w * t) P) * (Real.exp (-(w / 2 * t)) * (w / 2))) = c * (kk m.natAbs n * (w * (eval (w * t) (derivative P) - 2⁻¹ * eval (w * t) P))) * Real.exp (-(w / 2 * t)) -/ ring
  refine (radial_op Ω β m (d (lagP m.natAbs n)) (d _) z).trans ?_
  --> ⊢ -2 * (Zm m z * ↑(-2 * ‖z‖ ^ 2 * F (C w * (derivative (C w * (derivative (lagP m.natAbs n) - C (1 / 2) * lagP m.natAbs n)) - C (1 / 2) * (C w * (derivative (lagP m.natAbs n) - C (1 / 2) * lagP m.natAbs n)))) (‖z‖ ^ 2) - 2 * (↑m.natAbs + 1) * F (C w * (derivative (lagP m.natAbs n) - C (1 / 2) * lagP m.natAbs n)) (‖z‖ ^ 2) + ((Ω ^ 2 + β ^ 2) * ‖z‖ ^ 2 / 2 - Ω * ↑m) * F (lagP m.natAbs n) (‖z‖ ^ 2))) = …
  rw [hfun, mul_left_comm (_ : ℂ) (Zm m z) (hrad _ _ _ _ : ℂ), ← ofReal_mul]
  --> ⊢ … = -2 * (Zm m z * ↑(… * hrad w m.natAbs n (‖z‖ ^ 2)))
  congr 3
  --> ⊢ … + … = … * hrad w m.natAbs n (‖z‖ ^ 2)
  generalize ‖z‖ ^ 2 = t
  --> t : ℝ
  --> ⊢ -2 * t * F … t - 2 * (↑m.natAbs + 1) * F … t + ((Ω ^ 2 + β ^ 2) * t / 2 - Ω * ↑m) * F (lagP m.natAbs n) t = (… + (Ω ^ 2 + β ^ 2 - w ^ 2) / 2 * t) * hrad w m.natAbs n t
  have o := congrArg (eval (w * t)) (lagP_ode m.natAbs n)
  --> o : eval (w * t) (X * derivative (derivative (lagP m.natAbs n)) + (↑m.natAbs + 1 - X) * derivative (lagP m.natAbs n) + ↑n * lagP m.natAbs n) = eval (w * t) 0
  simp only [F, hrad, lag, derivative_C_mul, derivative_sub, eval_mul, eval_sub, eval_add, eval_C, eval_X, eval_natCast, eval_one, eval_zero] at o ⊢
  --> o : w * t * eval (w * t) (derivative (derivative (lagP m.natAbs n))) + (↑m.natAbs + 1 - w * t) * eval (w * t) (derivative (lagP m.natAbs n)) + ↑n * eval (w * t) (lagP m.natAbs n) = 0
  --> ⊢ (long)
  linear_combination -2 * w * c * kk m.natAbs n * Real.exp (-(w / 2) * t) * o

end

variable {w : ℝ} (hw : 0 < w)

def herm (m : ℤ) (n : ℕ) : V := ⟨hfun w m n, (hfun_md w m n).S (half_pos hw) _⟩
def coef (m : ℤ) (n : ℕ) : V →ₗ[ℂ] ℂ := (innerₛₗ ℂ (J (herm hw m n))).comp J

lemma coef_def (m n ψ) : inner ℂ (J (herm hw m n)) (J ψ) = coef hw m n ψ := rfl
lemma coef_int (m n ψ) : coef hw m n ψ = ∫ z, conj (hfun w m n z) * ψ.1 z := J_inner _ _

lemma herm_weak (Ω β : ℝ) (m : ℤ) (n : ℕ) (ψ : V) : inner ℂ (Hm Ω β (herm hw m n)) (Hm Ω β ψ) =
    2 * ((w * (2 * n + m.natAbs + 1) - Ω * m : ℝ) * coef hw m n ψ + ((Ω ^ 2 + β ^ 2 - w ^ 2) / (2 * w) : ℝ) *
      (bb m.natAbs (n + 1) * coef hw m (n + 1) ψ + (2 * n + m.natAbs + 1 : ℝ) * coef hw m n ψ + bb m.natAbs n * coef hw m (n - 1) ψ)) := by
  have := J_inner (((w * (2 * n + m.natAbs + 1) - Ω * m : ℝ) : ℂ) • herm hw m n + (((Ω ^ 2 + β ^ 2 - w ^ 2) / (2 * w) : ℝ) : ℂ) •
      ((bb m.natAbs (n + 1) : ℂ) • herm hw m (n + 1) + ((2 * n + m.natAbs + 1 : ℝ) : ℂ) • herm hw m n + (bb m.natAbs n : ℂ) • herm hw m (n - 1))) ψ
  conv_lhs at this => simp only [map_add, map_smul, inner_add_left, inner_smul_left, conj_ofReal, coef_def]
  rw [this, (weak Ω β (herm hw m n) (hfun_op Ω β w m n)).2]
  --> ⊢ 2 * ∫ (z : ℂ), (starRingEnd ℂ) (↑(w * (2 * ↑n + ↑m.natAbs + 1) - Ω * ↑m + (Ω ^ 2 + β ^ 2 - w ^ 2) / 2 * ‖z‖ ^ 2) * hfun w m n z) * ↑ψ z = 2 * ∫ (z : ℂ), (starRingEnd ℂ) (↑(… • herm hw m n + … • (↑(bb m.natAbs (n + 1)) • herm hw m (n + 1) + ↑(2 * ↑n + ↑m.natAbs + 1) • herm hw m n + ↑(bb m.natAbs n) • herm hw m (n - 1))) z) * ↑ψ z
  congr 2; ext z; congr 2
  --> z : ℂ  ⊢ … * hfun w m n z = … z
  simp only [Submodule.coe_add, Submodule.coe_smul, Pi.add_apply, Pi.smul_apply, smul_eq_mul, herm, hfun]
  --> ⊢ … * (Zm m z * ↑(hrad w m.natAbs n (‖z‖ ^ 2))) = … * (Zm m z * ↑(hrad w m.natAbs n (‖z‖ ^ 2))) + … * (↑(bb m.natAbs (n + 1)) * (Zm m z * ↑(hrad w m.natAbs (n + 1) (‖z‖ ^ 2))) + ↑(2 * ↑n + ↑m.natAbs + 1) * (Zm m z * ↑(hrad w m.natAbs n (‖z‖ ^ 2))) + ↑(bb m.natAbs n) * (Zm m z * ↑(hrad w m.natAbs (n - 1) (‖z‖ ^ 2))))
  have r := congrArg ofReal (hrad_rec w m.natAbs n (‖z‖ ^ 2))
  --> r : ↑(w * ‖z‖ ^ 2 * hrad w m.natAbs n (‖z‖ ^ 2)) = ↑(bb m.natAbs (n + 1) * hrad w m.natAbs (n + 1) (‖z‖ ^ 2) + (2 * ↑n + ↑m.natAbs + 1) * hrad w m.natAbs n (‖z‖ ^ 2) + bb m.natAbs n * hrad w m.natAbs (n - 1) (‖z‖ ^ 2))
  have : (w : ℂ) ≠ 0 := by simp [hw.ne']
  push_cast at r ⊢
  --> r : ↑w * ↑‖z‖ ^ 2 * ↑(hrad w m.natAbs n (‖z‖ ^ 2)) = ↑(bb m.natAbs (n + 1)) * ↑(hrad w m.natAbs (n + 1) (‖z‖ ^ 2)) + (2 * ↑n + ↑m.natAbs + 1) * ↑(hrad w m.natAbs n (‖z‖ ^ 2)) + ↑(bb m.natAbs n) * ↑(hrad w m.natAbs (n - 1) (‖z‖ ^ 2))
  --> ⊢ (↑w * (2 * ↑n + ↑m.natAbs + 1) - ↑Ω * ↑m + (↑Ω ^ 2 + ↑β ^ 2 - ↑w ^ 2) / 2 * ↑‖z‖ ^ 2) * … = (↑w * (2 * ↑n + ↑m.natAbs + 1) - ↑Ω * ↑m) * … + (↑Ω ^ 2 + ↑β ^ 2 - ↑w ^ 2) / (2 * ↑w) * (… + (2 * ↑n + ↑m.natAbs + 1) * … + …)
  linear_combination (norm := (field_simp; ring)) (Ω ^ 2 + β ^ 2 - w ^ 2) / (2 * w) * Zm m z * r

lemma herm_eig (m : ℤ) (n : ℕ) (ψ : V) : inner ℂ (Hm 0 w (herm hw m n)) (Hm 0 w ψ) =
    (2 * w * (2 * n + m.natAbs + 1) : ℝ) * coef hw m n ψ := by
  rw [herm_weak]; push_cast; /-> ⊢ 2 * ((↑w * (2 * ↑n + ↑m.natAbs + 1) - 0 * ↑m) * (coef hw m n) ψ + (0 ^ 2 + ↑w ^ 2 - ↑w ^ 2) / (2 * ↑w) * (↑(bb m.natAbs (n + 1)) * (coef hw m (n + 1)) ψ + (2 * ↑n + ↑m.natAbs + 1) * (coef hw m n) ψ + ↑(bb m.natAbs n) * (coef hw m (n - 1)) ψ)) = 2 * ↑w * (2 * ↑n + ↑m.natAbs + 1) * (coef hw m n) ψ -/ ring

lemma coef_herm (m m' : ℤ) (n n' : ℕ) : coef hw m n (herm hw m' n') = if m = m' ∧ n = n' then 1 else 0 := by
  have sym (n n') : conj (coef hw m n (herm hw m n')) = coef hw m n' (herm hw m n) := by
    rw [← coef_def, inner_conj_symm, coef_def]
  have w0 : (w : ℂ) ≠ 0 := by simp [hw.ne']
  have orth (n n') (h : n ≠ n') : coef hw m n (herm hw m n') = 0 := by
    have := inner_conj_symm (𝕜 := ℂ) (Hm 0 w (herm hw m n)) (Hm 0 w (herm hw m n'))
    --> this : (starRingEnd ℂ) (inner ℂ ((Hm 0 w) (herm hw m n')) ((Hm 0 w) (herm hw m n))) = inner ℂ ((Hm 0 w) (herm hw m n)) ((Hm 0 w) (herm hw m n'))
    rw [herm_eig, herm_eig, map_mul, sym, conj_ofReal] at this
    --> this : ↑(2 * w * (2 * ↑n' + ↑m.natAbs + 1)) * (coef hw m n) (herm hw m n') = ↑(2 * w * (2 * ↑n + ↑m.natAbs + 1)) * (coef hw m n) (herm hw m n')
    refine (mul_eq_mul_right_iff.1 this).resolve_left ?_
    --> ⊢ ¬↑(2 * w * (2 * ↑n' + ↑m.natAbs + 1)) = ↑(2 * w * (2 * ↑n + ↑m.natAbs + 1))
    simp [hw.ne', h.symm]
  by_cases hm : m = m'
  swap
  --> hm : ¬m = m'
  · rw [if_neg (by tauto), coef_int]
    --> ⊢ ∫ (z : ℂ), (starRingEnd ℂ) (hfun w m n z) * ↑(herm hw m' n') z = 0
    exact ((hfun_md w m n).cj.mul (hfun_md w m' n') rfl rfl).int_zero (by omega)
  --> hm : m = m'
  subst hm
  --> ⊢ (coef hw m n) (herm hw m n') = if m = m ∧ n = n' then 1 else 0
  by_cases hn : n = n'
  swap; /-> hn : ¬n = n' -/ · simp [hn, orth]
  --> hn : n = n'
  subst hn
  --> ⊢ (coef hw m n) (herm hw m n) = if m = m ∧ n = n then 1 else 0
  simp only [and_self, if_true]
  --> ⊢ (coef hw m n) (herm hw m n) = 1
  induction n with
  | zero =>
    --> ⊢ (coef hw m 0) (herm hw m 0) = 1
    have z2 (z) : conj (Zm m z) * Zm m z = ((‖z‖ : ℂ) ^ 2) ^ m.natAbs := by
      obtain ⟨k, hk, e⟩ := Zm_mul (-m) m
      --> k : ℕ;  hk : (-m).natAbs + m.natAbs = (-m + m).natAbs + 2 * k
      --> e : ∀ (z : ℂ), Zm (-m) z * Zm m z = Zm (-m + m) z * (↑‖z‖ ^ 2) ^ k
      rw [Zm_conj, e, show k = m.natAbs by omega]; /-> ⊢ Zm (-m + m) z * (↑‖z‖ ^ 2) ^ m.natAbs = (↑‖z‖ ^ 2) ^ m.natAbs -/ simp [Zm]
    have e (z) : conj (hfun w m 0 z) * hfun w m 0 z = (w ^ (m.natAbs + 1) / Real.pi / m.natAbs.factorial : ℝ) *
        (((‖z‖ ^ 2) ^ m.natAbs * Real.exp (-w * ‖z‖ ^ 2) : ℝ) : ℂ) := by
      rw [hfun, map_mul, conj_ofReal, mul_mul_mul_comm, z2, ← sq]; norm_cast
      --> ⊢ (‖z‖ ^ 2) ^ m.natAbs * hrad w m.natAbs 0 (‖z‖ ^ 2) ^ 2 = w ^ (m.natAbs + 1) / Real.pi / ↑m.natAbs.factorial * …
      simp only [hrad, lag, kk, lagP, mul_pow, div_pow, Polynomial.eval_one]
      --> ⊢ (‖z‖ ^ 2) ^ m.natAbs * (√(w ^ (m.natAbs + 1) / Real.pi) ^ 2 * (1 ^ 2 / √↑m.natAbs.factorial ^ 2 * 1 ^ 2) * Real.exp (-(w / 2) * ‖z‖ ^ 2) ^ 2) = …
      rw [Real.sq_sqrt (by positivity), Real.sq_sqrt (by positivity), ← Real.exp_nat_mul]; push_cast; /-> ⊢ (‖z‖ ^ 2) ^ m.natAbs * (w ^ (m.natAbs + 1) / Real.pi * (1 ^ 2 / ↑m.natAbs.factorial * 1 ^ 2) * Real.exp (2 * (-(w / 2) * ‖z‖ ^ 2))) = … -/ ring_nf
    simp only [coef_int, herm, e]
    --> ⊢ ∫ (z : ℂ), ↑(w ^ (m.natAbs + 1) / Real.pi / ↑m.natAbs.factorial) * ↑((‖z‖ ^ 2) ^ m.natAbs * Real.exp (-w * ‖z‖ ^ 2)) = 1
    rw [integral_const_mul, gauss_moment hw]; norm_cast; /-> ⊢ w ^ (m.natAbs + 1) / Real.pi / ↑m.natAbs.factorial * (Real.pi / w ^ (m.natAbs + 1) * ↑m.natAbs.factorial) = 1 -/ field_simp
  | succ n ih =>
    --> ih : (coef hw m n) (herm hw m n) = 1  ⊢ (coef hw m (n + 1)) (herm hw m (n + 1)) = 1
    have := inner_conj_symm (𝕜 := ℂ) (Hm 0 0 (herm hw m n)) (Hm 0 0 (herm hw m (n + 1)))
    --> this : (starRingEnd ℂ) (inner ℂ ((Hm 0 0) (herm hw m (n + 1))) ((Hm 0 0) (herm hw m n))) = inner ℂ ((Hm 0 0) (herm hw m n)) ((Hm 0 0) (herm hw m (n + 1)))
    rw [herm_weak, herm_weak, Nat.add_sub_cancel, ih, orth (n + 1) n (by omega), orth (n + 1 + 1) n (by omega),
      orth n (n + 1) (by omega), orth (n - 1) (n + 1) (by omega)] at this
    simpa [map_ofNat, hw.ne', (bb_pos _ _).ne'] using this.symm

lemma herm_on : Orthonormal ℂ fun a : ℤ × ℕ => J (herm hw a.1 a.2) := by
  rw [orthonormal_iff_ite]; intro a b; /-> a b : ℤ × ℕ  ⊢ inner ℂ (J (herm hw a.1 a.2)) (J (herm hw b.1 b.2)) = if a = b then 1 else 0 -/ simp only [coef_def, coef_herm, Prod.ext_iff]

def comb (m : ℤ) (N : ℕ) (a : ℕ → ℝ) : V := ∑ n ∈ range N, (a n : ℂ) • herm hw m n

lemma comb_apply (m N a z) : (comb hw m N a).1 z = ∑ n ∈ range N, a n * hfun w m n z := by
  simp [comb, herm]

open scoped FourierTransform in
lemma herm_complete (f : L2) (h : ∀ m n, inner ℂ (J (herm hw m n)) f = 0) : f = 0 := by
  have int {F} (hF : S (-2) F) : Integrable fun z => F z * f z := hF.mem.integrable_mul (Lp.memLp f)
  have h0 {m d F} (hF : Md m d (w / 2) F) : ∫ z, F z * f z = 0 := by
    obtain ⟨a, ha⟩ := hF.cj.span hw (N := d + 1) (by omega)
    --> a : ℕ → ℝ;  ha : ∀ (z : ℂ), (starRingEnd ℂ) (F z) = ∑ n ∈ range (d + 1), ↑(a n) * hfun w (-m) n z
    have : inner ℂ (J (comb hw (-m) (d + 1) a)) f = 0 := by simp only [comb, map_sum, map_smul, sum_inner, inner_smul_left, h]; /-> ⊢ ∑ x ∈ range (d + 1), (starRingEnd ℂ) ↑(a x) * 0 = 0 -/ simp
    rw [← this, J, LinearMap.coe_mk, AddHom.coe_mk, T, dif_pos (s2 _).mem, MeasureTheory.L2.inner_def]
    --> ⊢ ∫ (z : ℂ), F z * ↑↑f z = ∫ (a_1 : ℂ), inner ℂ (↑↑(MemLp.toLp ↑(comb hw (-m) (d + 1) a) ⋯) a_1) (↑↑f a_1)
    refine integral_congr_ae ?_
    --> ⊢ (fun z => F z * ↑↑f z) =ᵐ[volume] fun a_1 => …
    filter_upwards [(s2 (comb hw (-m) (d + 1) a)).mem.coeFn_toLp] with z e
    --> z : ℂ;  e : ↑↑(MemLp.toLp ↑(comb hw (-m) (d + 1) a) ⋯) z = ↑(comb hw (-m) (d + 1) a) z
    --> ⊢ F z * ↑↑f z = inner ℂ (↑↑(MemLp.toLp ↑(comb hw (-m) (d + 1) a) ⋯) z) (↑↑f z)
    rw [e, comb_apply, ← ha]; /-> ⊢ F z * ↑↑f z = inner ℂ ((starRingEnd ℂ) (F z)) (↑↑f z) -/ simp [mul_comm]
  have h1 (ξ : ℂ) (k : ℕ) : ∀ {m d F}, Md m d (w / 2) F → ∫ z, lin ξ z ^ k * F z * f z = 0 := by
    induction k with
    --> ⊢ ∀ {m : ℤ} {d : ℕ} {F : ℂ → ℂ}, Md m d (w / 2) F → ∫ (z : ℂ), lin ξ z ^ 0 * F z * ↑↑f z = 0
    | zero => intro m d F hF; /-> m : ℤ;  d : ℕ;  F : ℂ → ℂ;  hF : Md m d (w / 2) F -/ simpa using h0 hF
    | succ k ih =>
      --> ih : ∀ {m : ℤ} {d : ℕ} {F : ℂ → ℂ}, Md m d (w / 2) F → ∫ (z : ℂ), lin ξ z ^ k * F z * ↑↑f z = 0
      --> ⊢ ∀ {m : ℤ} {d : ℕ} {F : ℂ → ℂ}, Md m d (w / 2) F → ∫ (z : ℂ), lin ξ z ^ (k + 1) * F z * ↑↑f z = 0
      intro m d F hF
      --> m : ℤ;  d : ℕ;  F : ℂ → ℂ;  hF : Md m d (w / 2) F
      have z1 : Md 1 1 0 fun z => z := ⟨1, by simp, by simp [Zm_eq]⟩
      have a := z1.mul hF rfl (zero_add _)
      --> a : Md (1 + m) (1 + d) (w / 2) fun z => z * F z
      have b := z1.cj.mul hF rfl (zero_add _)
      --> b : Md (-1 + m) (1 + d) (w / 2) fun z => (starRingEnd ℂ) z * F z
      have i {m d F} (hF : Md m d (w / 2) F) := int (((S.lin ξ).pow k).mul (hF.S (half_pos hw) (-2 - k)))
      --> i : ∀ {m : ℤ} {d : ℕ} {F : ℂ → ℂ}, Md m d (w / 2) F → Integrable (fun z => lin ξ z ^ k * F z * ↑↑f z) volume
      have := integral_add ((i a).const_mul (conj ξ / 2)) ((i b).const_mul (ξ / 2))
      --> this : ∫ (a : ℂ), (starRingEnd ℂ) ξ / 2 * (lin ξ a ^ k * (a * F a) * ↑↑f a) + ξ / 2 * (lin ξ a ^ k * ((starRingEnd ℂ) a * F a) * ↑↑f a) = (∫ (a : ℂ), (starRingEnd ℂ) ξ / 2 * (lin ξ a ^ k * (a * F a) * ↑↑f a)) + ∫ (a : ℂ), ξ / 2 * (lin ξ a ^ k * ((starRingEnd ℂ) a * F a) * ↑↑f a)
      rw [integral_const_mul, integral_const_mul, ih a, ih b] at this
      --> this : … = (starRingEnd ℂ) ξ / 2 * 0 + ξ / 2 * 0
      refine Eq.trans ?_ (this.trans (by simp))
      --> ⊢ … = ∫ (a : ℂ), (starRingEnd ℂ) ξ / 2 * (lin ξ a ^ k * (a * F a) * ↑↑f a) + ξ / 2 * (lin ξ a ^ k * ((starRingEnd ℂ) a * F a) * ↑↑f a)
      congr 1; ext z
      --> z : ℂ
      --> ⊢ lin ξ z ^ (k + 1) * F z * ↑↑f z = (starRingEnd ℂ) ξ / 2 * (lin ξ z ^ k * (z * F z) * ↑↑f z) + ξ / 2 * (lin ξ z ^ k * ((starRingEnd ℂ) z * F z) * ↑↑f z)
      have : lin ξ z = conj ξ / 2 * z + ξ / 2 * conj z := by apply Complex.ext <;> simp [lin] <;> ring
      linear_combination lin ξ z ^ k * F z * f z * this
  let G (z : ℂ) : ℂ := Real.exp (-(w / 2) * ‖z‖ ^ 2)
  have mG : Md 0 0 (w / 2) G := ⟨1, by simp, by simp [G, Zm]⟩
  have iG := int (mG.S (half_pos hw) _)
  --> iG : Integrable (fun z => G z * ↑↑f z) volume
  have h2 (ξ : ℂ) : ∫ z, cexp (I * lin ξ z) * (G z * f z) = 0 := by
    have se (x : ℝ) : HasSum (fun k => x ^ k / k.factorial) (Real.exp x) := by
      rw [Real.exp_eq_exp_ℝ]; /-> ⊢ HasSum (fun k => x ^ k / ↑k.factorial) (NormedSpace.exp x) -/ exact NormedSpace.expSeries_div_hasSum_exp x
    have lc := (S.lin ξ).cont
    --> lc : Continuous (lin ξ)
    have := hasSum_integral_of_dominated_convergence (μ := volume)
      (F := fun (k : ℕ) z => (I * lin ξ z) ^ k / k.factorial * (G z * f z)) (f := fun z => cexp (I * lin ξ z) * (G z * f z))
      (fun k z => ‖lin ξ z‖ ^ k / k.factorial * ‖G z * f z‖)
      (fun k => (((lc.const_mul I).pow k).div_const _).aestronglyMeasurable.mul iG.1) (fun k => ae_of_all _ fun z => by simp)
      (ae_of_all _ fun z => ((se _).mul_right _).summable) ?_
      (ae_of_all _ fun z => by rw [exp_eq_exp_ℂ]; /-> z : ℂ  ⊢ HasSum (fun n => (I * lin ξ z) ^ n / ↑n.factorial * (G z * ↑↑f z)) (NormedSpace.exp (I * lin ξ z) * (G z * ↑↑f z)) -/ exact (NormedSpace.expSeries_div_hasSum_exp (I * lin ξ z)).mul_right (G z * f z))
    --> this : HasSum (fun n => ∫ (a : ℂ), (I * lin ξ a) ^ n / ↑n.factorial * (G a * ↑↑f a)) (∫ (a : ℂ), cexp (I * lin ξ a) * (G a * ↑↑f a))
    · refine this.unique ?_
      --> ⊢ HasSum (fun n => ∫ (a : ℂ), (I * lin ξ a) ^ n / ↑n.factorial * (G a * ↑↑f a)) 0
      convert hasSum_zero with k
      --> k : ℕ  ⊢ ∫ (a : ℂ), (I * lin ξ a) ^ k / ↑k.factorial * (G a * ↑↑f a) = 0
      rw [← mul_zero (I ^ k / k.factorial), ← h1 ξ k mG, ← integral_const_mul]; congr 1; ext z; /-> z : ℂ  ⊢ (I * lin ξ z) ^ k / ↑k.factorial * (G z * ↑↑f z) = I ^ k / ↑k.factorial * (lin ξ z ^ k * G z * ↑↑f z) -/ ring
    --> ⊢ Integrable (fun a => ∑' (n : ℕ), ‖lin ξ a‖ ^ n / ↑n.factorial * ‖G a * ↑↑f a‖) volume
    simp only [((se _).mul_right _).tsum_eq]
    --> ⊢ Integrable (fun a => Real.exp ‖lin ξ a‖ * ‖G a * ↑↑f a‖) volume
    obtain ⟨C, -, hC⟩ := (S.lin ξ).bd
    --> C : ℝ;  hC : ∀ (z : ℂ), ‖lin ξ z‖ ≤ C * (1 + ‖z‖) ^ 1
    refine ((int (S.gauss (s := w / 4) (by positivity) _)).norm.const_mul (Real.exp (C + C ^ 2 / w))).mono'
      (lc.norm.rexp.aestronglyMeasurable.mul iG.1.norm) (ae_of_all _ fun z => ?_)
    --> z : ℂ
    --> ⊢ ‖Real.exp ‖lin ξ z‖ * ‖G z * ↑↑f z‖‖ ≤ Real.exp (C + C ^ 2 / w) * ‖↑(Real.exp (-(w / 4) * ‖z‖ ^ 2)) * ↑↑f z‖
    simp only [G, norm_mul, norm_real, Real.norm_eq_abs, Real.abs_exp, abs_norm, ← mul_assoc, ← Real.exp_add]
    --> ⊢ Real.exp (‖lin ξ z‖ + -(w / 2) * ‖z‖ ^ 2) * ‖↑↑f z‖ ≤ Real.exp (C + C ^ 2 / w + -(w / 4) * ‖z‖ ^ 2) * ‖↑↑f z‖
    refine mul_le_mul_of_nonneg_right (Real.exp_le_exp.2 ?_) (norm_nonneg _)
    --> ⊢ ‖lin ξ z‖ + -(w / 2) * ‖z‖ ^ 2 ≤ C + C ^ 2 / w + -(w / 4) * ‖z‖ ^ 2
    have a := hC z
    --> a : ‖lin ξ z‖ ≤ C * (1 + ‖z‖) ^ 1
    have : C * ‖z‖ - w / 4 * ‖z‖ ^ 2 ≤ C ^ 2 / w := by rw [le_div_iff₀ hw]; /-> ⊢ (C * ‖z‖ - w / 4 * ‖z‖ ^ 2) * w ≤ C ^ 2 -/ linarith [sq_nonneg (C - w / 2 * ‖z‖)]
    rw [zpow_one] at a; /-> a : ‖lin ξ z‖ ≤ C * (1 + ‖z‖) -/ linarith
  have h3 : ∀ᵐ z, G z * f z = 0 := by
    refine ae_eq_zero_of_integral_contDiff_smul_eq_zero iG.locallyIntegrable fun g sm cc => ?_
    --> g : ℂ → ℝ;  sm : ContDiff ℝ ∞ g;  cc : HasCompactSupport g  ⊢ ∫ (x : ℂ), g x • (G x * ↑↑f x) = 0
    let γ : SchwartzMap ℂ ℂ := (cc.comp_left (g := ofReal) rfl).toSchwartzMap (ofRealCLM.contDiff.comp sm)
    have F0 (ξ : ℂ) : 𝓕 (fun z => G z * f z) ξ = 0 := by
      rw [Real.fourier_eq', ← h2 ((-2 * Real.pi : ℝ) * ξ)]; congr 1; ext z
      --> z : ℂ
      --> ⊢ cexp (↑(-2 * Real.pi * inner ℝ z ξ) * I) • (G z * ↑↑f z) = cexp (I * lin (↑(-2 * Real.pi) * ξ) z) * (G z * ↑↑f z)
      rw [smul_eq_mul]; congr 2; simp [lin]; /-> ⊢ -(2 * ↑Real.pi * (↑ξ.re * ↑z.re + ↑ξ.im * ↑z.im) * I) = I * (-(2 * ↑Real.pi * ↑ξ.re * ↑z.re) + -(2 * ↑Real.pi * ↑ξ.im * ↑z.im)) -/ ring
    have e : ∫ ξ, 𝓕 (fun z => G z * f z) ξ • (𝓕⁻ γ) ξ = ∫ z, (G z * f z) • (𝓕 (𝓕⁻ γ)) z := by
      have := VectorFourier.integral_fourierIntegral_smul_eq_flip (L := innerₗ ℂ) Real.continuous_fourierChar continuous_inner iG
        ((𝓕⁻ γ).integrable (μ := volume))
      --> this : ∫ (ξ : ℂ), VectorFourier.fourierIntegral 𝐞 volume (innerₗ ℂ) (fun z => G z * ↑↑f z) ξ • (𝓕⁻ γ) ξ ∂volume = ∫ (x : ℂ), (G x * ↑↑f x) • VectorFourier.fourierIntegral 𝐞 volume (innerₗ ℂ).flip (⇑(𝓕⁻ γ)) x ∂volume
      rw [flip_innerₗ] at this; /-> this : … = ∫ (x : ℂ), (G x * ↑↑f x) • VectorFourier.fourierIntegral 𝐞 volume (innerₗ ℂ) (⇑(𝓕⁻ γ)) x ∂volume -/ exact this
    simp only [F0, zero_smul, integral_zero, FourierTransform.fourier_fourierInv_eq] at e
    --> e : 0 = ∫ (z : ℂ), (G z * ↑↑f z) • γ z
    rw [e]; congr 1; ext z; /-> z : ℂ  ⊢ g z • (G z * ↑↑f z) = (G z * ↑↑f z) • γ z -/ exact mul_comm _ _
  rw [Lp.eq_zero_iff_ae_eq_zero]
  --> ⊢ ↑↑f =ᵐ[volume] 0
  filter_upwards [h3] with z e
  --> z : ℂ;  e : G z * ↑↑f z = 0  ⊢ ↑↑f z = 0 z
  simpa [G] using e

lemma parseval (ψ : V) : HasSum (fun a : ℤ × ℕ => ‖coef hw a.1 a.2 ψ‖ ^ 2) (‖J ψ‖ ^ 2) := by
  have b := (HilbertBasis.mkOfOrthogonalEqBot (herm_on hw) ((Submodule.eq_bot_iff _).2 fun f hf =>
    herm_complete hw f fun m n => hf _ (Submodule.subset_span ⟨(m, n), rfl⟩))).hasSum_inner_mul_inner (J ψ) (J ψ)
  --> b : HasSum (fun i => inner ℂ (J ψ) ((HilbertBasis.mkOfOrthogonalEqBot ⋯ ⋯) i) * inner ℂ ((HilbertBasis.mkOfOrthogonalEqBot ⋯ ⋯) i) (J ψ)) (inner ℂ (J ψ) (J ψ))
  rw [HilbertBasis.coe_mkOfOrthogonalEqBot, inner_self_eq_norm_sq_to_K] at b
  --> b : HasSum (fun i => inner ℂ (J ψ) (J (herm hw i.1 i.2)) * inner ℂ (J (herm hw i.1 i.2)) (J ψ)) (↑‖J ψ‖ ^ 2)
  rw [← hasSum_ofReal]
  --> ⊢ HasSum (fun x => ↑(‖(coef hw x.1 x.2) ψ‖ ^ 2)) ↑(‖J ψ‖ ^ 2)
  have e (m n) : inner ℂ (J ψ) (J (herm hw m n)) = conj (coef hw m n ψ) := (inner_conj_symm _ _).symm
  simp only [e, coef_def, conj_mul'] at b
  --> b : HasSum (fun i => ↑‖(coef hw i.1 i.2) ψ‖ ^ 2) (↑‖J ψ‖ ^ 2)
  simp only [ofReal_pow]; /-> ⊢ HasSum (fun x => ↑‖(coef hw x.1 x.2) ψ‖ ^ 2) (↑‖J ψ‖ ^ 2) -/ exact b

/-- Everything outside a finite set of oscillator states costs at least `L`. -/
lemma tail_bound (ψ : V) (A : Finset (ℤ × ℕ)) {θ L : ℝ} (hθ : 0 ≤ θ) (h : ∀ a ∉ A, L ≤ θ * w * (2 * a.2 + a.1.natAbs + 1)) :
    ∑ a ∈ A, (θ * w * (2 * a.2 + a.1.natAbs + 1) - L) * ‖coef hw a.1 a.2 ψ‖ ^ 2 + L * ‖J ψ‖ ^ 2 ≤ θ * (‖Hm 0 w ψ‖ ^ 2 / 2) := by
  refine le_of_tendsto (Tendsto.const_add _ ((parseval hw ψ).mul_left L)) (eventually_atTop.2 ⟨A, fun B hB => ?_⟩)
  --> B : Finset (ℤ × ℕ);  hB : A ⊆ B
  --> ⊢ … + ∑ b ∈ B, (fun i => L * ‖(coef hw i.1 i.2) ψ‖ ^ 2) b ≤ θ * (‖(Hm 0 w) ψ‖ ^ 2 / 2)
  let e (a : ℤ × ℕ) : ℝ := 2 * w * (2 * a.2 + a.1.natAbs + 1)
  have e0 (a) : 0 < e a := by positivity
  have eig (a : ℤ × ℕ) (ψ) : inner ℂ (Hm 0 w (herm hw a.1 a.2)) (Hm 0 w ψ) = e a * coef hw a.1 a.2 ψ := herm_eig ..
  have on : Orthonormal ℂ fun a : ℤ × ℕ => (((√(e a))⁻¹ : ℝ) : ℂ) • Hm 0 w (herm hw a.1 a.2) := by
    rw [orthonormal_iff_ite]; intro a b
    --> a b : ℤ × ℕ
    --> ⊢ inner ℂ (↑(√(e a))⁻¹ • (Hm 0 w) (herm hw a.1 a.2)) (↑(√(e b))⁻¹ • (Hm 0 w) (herm hw b.1 b.2)) = if a = b then 1 else 0
    simp only [inner_smul_left, inner_smul_right, eig, coef_herm, ← Prod.ext_iff, conj_ofReal]
    --> ⊢ ↑(√(e b))⁻¹ * (↑(√(e a))⁻¹ * (↑(e a) * if a = b then 1 else 0)) = if a = b then 1 else 0
    split_ifs with h
    --> h : a = b  ⊢ ↑(√(e b))⁻¹ * (↑(√(e a))⁻¹ * (↑(e a) * 1)) = 1
    · subst h; norm_cast; have := e0 a; field_simp; /-> h : ∀ a ∉ A, L ≤ θ * w * (2 * ↑a.2 + ↑a.1.natAbs + 1);  this : 0 < e a  ⊢ e a = √(e a) ^ 2 -/ rw [Real.sq_sqrt this.le]
    --> h : ¬a = b  ⊢ ↑(√(e b))⁻¹ * (↑(√(e a))⁻¹ * (↑(e a) * 0)) = 0
    · simp
  have bes := mul_le_mul_of_nonneg_left (on.sum_inner_products_le (s := B) (Hm 0 w ψ)) (by positivity : 0 ≤ θ / 2)
  --> bes : θ / 2 * ∑ i ∈ B, ‖inner ℂ (↑(√(e i))⁻¹ • (Hm 0 w) (herm hw i.1 i.2)) ((Hm 0 w) ψ)‖ ^ 2 ≤ θ / 2 * ‖(Hm 0 w) ψ‖ ^ 2
  refine le_trans ?_ (bes.trans_eq (by ring))
  --> ⊢ … ≤ θ / 2 * ∑ i ∈ B, ‖inner ℂ (↑(√(e i))⁻¹ • (Hm 0 w) (herm hw i.1 i.2)) ((Hm 0 w) ψ)‖ ^ 2
  refine (add_le_add (sum_le_sum_of_subset_of_nonneg hB fun a _ ha => mul_nonneg (sub_nonneg.2 (h a ha)) (sq_nonneg _)) le_rfl).trans_eq ?_
  --> ⊢ ∑ i ∈ B, (θ * w * (2 * ↑i.2 + ↑i.1.natAbs + 1) - L) * ‖(coef hw i.1 i.2) ψ‖ ^ 2 + … = …
  rw [← sum_add_distrib, mul_sum]
  --> ⊢ ∑ x ∈ B, ((θ * w * (2 * ↑x.2 + ↑x.1.natAbs + 1) - L) * ‖(coef hw x.1 x.2) ψ‖ ^ 2 + L * ‖(coef hw x.1 x.2) ψ‖ ^ 2) = ∑ i ∈ B, θ / 2 * …
  refine sum_congr rfl fun a _ => ?_
  --> a : ℤ × ℕ;  x✝ : a ∈ B
  --> ⊢ (θ * w * (2 * ↑a.2 + ↑a.1.natAbs + 1) - L) * ‖(coef hw a.1 a.2) ψ‖ ^ 2 + L * ‖(coef hw a.1 a.2) ψ‖ ^ 2 = θ / 2 * ‖inner ℂ (↑(√(e a))⁻¹ • (Hm 0 w) (herm hw a.1 a.2)) ((Hm 0 w) ψ)‖ ^ 2
  simp only [inner_smul_left, eig, norm_mul, norm_conj, norm_real, mul_pow, Real.norm_eq_abs, sq_abs, inv_pow, Real.sq_sqrt (e0 a).le]
  --> ⊢ … = θ / 2 * ((e a)⁻¹ * (e a ^ 2 * ‖(coef hw a.1 a.2) ψ‖ ^ 2))
  simp only [e]; field_simp; /-> ⊢ ‖(coef hw a.1 a.2) ψ‖ ^ 2 * (… - L + L) = θ * w * (2 * ↑a.2 + ↑a.1.natAbs + 1) * ‖(coef hw a.1 a.2) ψ‖ ^ 2 -/ ring

/-- Pairing with a polynomial times the Gaussian sees only finitely many coefficients. -/
lemma Md.pair {m d f} (h : Md m d (w / 2) f) {N : ℕ} (hd : d < 2 * N + m.natAbs) (ψ : V) :
    ∫ z, conj (f z) * ψ.1 z = ∑ n ∈ range N, (∫ z, conj (f z) * hfun w m n z) * coef hw m n ψ := by
  obtain ⟨a, ha⟩ := h.span hw hd
  --> a : ℕ → ℝ;  ha : ∀ (z : ℂ), f z = ∑ n ∈ range N, ↑(a n) * hfun w m n z
  have e (ψ : V) : ∫ z, conj (f z) * ψ.1 z = ∑ n ∈ range N, a n * coef hw m n ψ := by
    simp only [ha, ← comb_apply hw, ← J_inner]
    --> ⊢ inner ℂ (J (comb hw m N a)) (J ψ) = ∑ n ∈ range N, ↑(a n) * (coef hw m n) ψ
    simp only [comb, map_sum, map_smul, sum_inner, inner_smul_left, conj_ofReal, coef_def]
  rw [e]
  --> ⊢ ∑ n ∈ range N, ↑(a n) * (coef hw m n) ψ = …
  refine sum_congr rfl fun n hn => ?_
  --> n : ℕ;  hn : n ∈ range N
  --> ⊢ ↑(a n) * (coef hw m n) ψ = (∫ (z : ℂ), (starRingEnd ℂ) (f z) * hfun w m n z) * (coef hw m n) ψ
  rw [show hfun w m n = (herm hw m n).1 from rfl, e]; /-> ⊢ ↑(a n) * (coef hw m n) ψ = (∑ n_1 ∈ range N, ↑(a n_1) * (coef hw m n_1) (herm hw m n)) * (coef hw m n) ψ -/ simp [coef_herm, hn]

end GP
end

/-! # The algebra of the sum-of-squares certificate -/
noncomputable section
namespace GP
open Complex ComplexConjugate Finset Numerics

@[simp] lemma low_eq (x : ℝ) : low x = x := add_sub_cancel_right _ _
@[simp] lemma fine_eq (x : ℝ) : fine x = x := add_sub_cancel_right _ _

lemma rcongr {A} [AddCommMonoid A] {n : ℕ} {f g : ℕ → A} (h : ∀ i < n, f i = g i) : ∑ i ∈ range n, f i = ∑ i ∈ range n, g i :=
  sum_congr rfl fun i hi => h i (mem_range.1 hi)
lemma rmono {n : ℕ} {f g : ℕ → ℝ} (h : ∀ i < n, f i ≤ g i) : ∑ i ∈ range n, f i ≤ ∑ i ∈ range n, g i :=
  sum_le_sum fun i hi => h i (mem_range.1 hi)
lemma rpos {n : ℕ} {g : ℕ → ℝ} (h : ∀ i < n, 0 ≤ g i) : 0 ≤ ∑ i ∈ range n, g i := sum_nonneg fun i hi => h i (mem_range.1 hi)
lemma kron_sum {a n : ℕ} (h : a < n) (f : ℕ → ℝ) : ∑ i ∈ range n, kron a i * f i = f a := by simp [kron, h]

def rr (x y : ℂ) : ℝ := (conj x * y).re
lemma rr_comm (x y : ℂ) : rr x y = rr y x := by simp [rr]; ring
lemma rr_self (x : ℂ) : rr x x = ‖x‖ ^ 2 := by rw [nsq]; simp [rr]; /-> ⊢ x.re * x.re + x.im * x.im = x.re ^ 2 + x.im ^ 2 -/ ring
lemma rr_suml (s : Finset ℕ) (x : ℕ → ℂ) (y : ℂ) : rr (∑ i ∈ s, x i) y = ∑ i ∈ s, rr (x i) y := by
  simp only [rr, map_sum, sum_mul, re_sum]
lemma rr_sumr (s : Finset ℕ) (x : ℕ → ℂ) (y : ℂ) : rr y (∑ i ∈ s, x i) = ∑ i ∈ s, rr y (x i) := by
  simp only [rr, mul_sum, re_sum]
lemma rr_l (a : ℝ) (x y : ℂ) : rr (a * x) y = a * rr x y := by simp [rr]; /-> ⊢ a * x.re * y.re + a * x.im * y.im = a * (x.re * y.re + x.im * y.im) -/ ring
lemma rr_r (a : ℝ) (x y : ℂ) : rr x (a * y) = a * rr x y := by simp [rr]; /-> ⊢ x.re * (a * y.re) + x.im * (a * y.im) = a * (x.re * y.re + x.im * y.im) -/ ring

def QF (n : ℕ) (A : ℕ → ℕ → ℝ) (x : ℕ → ℂ) : ℝ := ∑ i ∈ range n, ∑ j ∈ range n, A i j * rr (x i) (x j)

section
variable {n : ℕ} {A B : ℕ → ℕ → ℝ} {x : ℕ → ℂ}
lemma QF_psd (h : psd n A) (x : ℕ → ℂ) : 0 ≤ QF n A x := by
  refine (add_nonneg (h fun i => (x i).re) (h fun i => (x i).im)).trans_eq ?_
  simp only [← sum_add_distrib]
  exact rcongr fun i _ => rcongr fun j _ => by simp [rr]; ring
lemma QF_add : QF n (fun i j => A i j + B i j) x = QF n A x + QF n B x := by simp only [QF, add_mul, sum_add_distrib]
lemma QF_sub : QF n (fun i j => A i j - B i j) x = QF n A x - QF n B x := by simp only [QF, sub_mul, sum_sub_distrib]
lemma QF_mul (c : ℝ) : QF n (fun i j => c * A i j) x = c * QF n A x := by simp only [QF, mul_assoc, mul_sum]
lemma QF_sum (m : ℕ) (A : ℕ → ℕ → ℕ → ℝ) : QF n (fun i j => ∑ p ∈ range m, A p i j) x = ∑ p ∈ range m, QF n (A p) x := by
  induction m with
  --> ⊢ QF n (fun i j => ∑ p ∈ range 0, A p i j) x = ∑ p ∈ range 0, QF n (A p) x
  | zero => simp [QF]
  --> ih : QF n (fun i j => ∑ p ∈ range m, A p i j) x = ∑ p ∈ range m, QF n (A p) x
  --> ⊢ QF n (fun i j => ∑ p ∈ range (m + 1), A p i j) x = ∑ p ∈ range (m + 1), QF n (A p) x
  | succ m ih => simp only [sum_range_succ, QF_add, ih]
lemma QF_rank (a b : ℕ → ℝ) : QF n (fun i j => a i * b j) x = rr (∑ i ∈ range n, a i * x i) (∑ i ∈ range n, b i * x i) := by
  rw [rr_suml]; /-> ⊢ QF n (fun i j => a i * b j) x = ∑ i ∈ range n, rr (↑(a i) * x i) (∑ i ∈ range n, ↑(b i) * x i) -/ simp only [QF, rr_sumr, rr_l, rr_r, mul_sum, mul_assoc, mul_left_comm]
lemma QF_diag (a : ℕ → ℝ) : QF n (fun i j => a i * kron i j) x = ∑ i ∈ range n, a i * ‖x i‖ ^ 2 :=
  rcongr fun i h => by simp [kron, h, rr_self]
lemma QF_one : QF n (fun i j => kron i j) x = ∑ i ∈ range n, ‖x i‖ ^ 2 := by simpa using QF_diag (n := n) (x := x) 1
lemma kron_sumc {a : ℕ} (h : a < n) : ∑ i ∈ range n, (kron a i : ℂ) * x i = x a := by simp [kron, h, apply_ite ofReal]
lemma QF_change (P : ℕ → ℕ → ℝ) {y : ℕ → ℂ} (h : ∀ k < n, y k = ∑ a ∈ range n, P a k * x a) :
    QF n (fun a b => ∑ i ∈ range n, P a i * ∑ k ∈ range n, A i k * P b k) x = QF n A y := by
  simp only [mul_sum, mul_left_comm (P _ _) (A _ _), QF_sum, QF_mul]
  --> ⊢ ∑ x_1 ∈ range n, ∑ x_2 ∈ range n, A x_1 x_2 * QF n (fun i j => P i x_1 * P j x_2) x = QF n A y
  exact rcongr fun i hi => rcongr fun k hk => by rw [QF_rank, h i hi, h k hk]
end

def S4 (f : ℕ → ℕ → ℕ → ℕ → ℝ) : ℝ := ∑ j ∈ range M, ∑ k ∈ range M, ∑ i ∈ range M, ∑ l ∈ range M, f j k i l
lemma S4_12 (f) : S4 f = S4 fun j k i l => f k j i l := sum_comm
lemma S4_23 (f) : S4 f = S4 fun j k i l => f j i k l := rcongr fun _ _ => sum_comm
lemma S4_34 (f) : S4 f = S4 fun j k i l => f j k l i := rcongr fun _ _ => rcongr fun _ _ => sum_comm
lemma S4_congr {f g} (h : ∀ j < M, ∀ k < M, ∀ i < M, ∀ l < M, f j k i l = g j k i l) : S4 f = S4 g :=
  rcongr fun j a => rcongr fun k b => rcongr fun i c => rcongr fun l d => h j a k b i c l d

variable (t : ℕ) (u : ℕ → ℂ) (x : ℕ → ℕ → ℂ)

def vv (i : ℕ) : ℂ := if t = 0 then u i else conj (u i)
def XX (j k : ℕ) : ℂ := conj (vv t u j) * u k
def ls (b : ℕ) (A : ℕ → ℕ → ℝ) : ℂ := ∑ a ∈ range (cnt t b), A (pj t b a) (pk t b a) * XX t u (pj t b a) (pk t b a)
def Quad (A : ℕ → ℕ → ℕ → ℕ → ℝ) : ℝ :=
  S4 fun j k i l => A j k i l * if blk t i l = blk t j k then rr (XX t u j k) (XX t u i l) else 0
def Cub (A : ℕ → ℕ → ℕ → ℕ → ℕ → ℝ) : ℝ := ∑ i ∈ range M, ∑ j ∈ range M, ∑ k ∈ range M, ∑ a ∈ range (nr (col t (blk t j k) i)),
  A (col t (blk t j k) i) i j k a * rr (vv t u i * XX t u j k) (x (col t (blk t j k) i) a)

variable {t u x}

lemma Quad_add {A B} : Quad t u (fun j k i l => A j k i l + B j k i l) = Quad t u A + Quad t u B := by
  simp only [Quad, S4, add_mul, sum_add_distrib]
lemma Quad_sub {A B} : Quad t u (fun j k i l => A j k i l - B j k i l) = Quad t u A - Quad t u B := by
  simp only [Quad, S4, sub_mul, sum_sub_distrib]
lemma Quad_mul {A} (c : ℝ) : Quad t u (fun j k i l => c * A j k i l) = c * Quad t u A := by
  simp only [Quad, S4, mul_assoc, mul_sum]
lemma Quad_sum (m : ℕ) (A : ℕ → ℕ → ℕ → ℕ → ℕ → ℝ) :
    Quad t u (fun j k i l => ∑ p ∈ range m, A p j k i l) = ∑ p ∈ range m, Quad t u (A p) := by
  induction m with
  --> ⊢ (Quad t u fun j k i l => ∑ p ∈ range 0, A p j k i l) = ∑ p ∈ range 0, Quad t u (A p)
  | zero => simp [Quad, S4]
  --> ih : (Quad t u fun j k i l => ∑ p ∈ range m, A p j k i l) = ∑ p ∈ range m, Quad t u (A p)
  --> ⊢ (Quad t u fun j k i l => ∑ p ∈ range (m + 1), A p j k i l) = ∑ p ∈ range (m + 1), Quad t u (A p)
  | succ m ih => simp only [sum_range_succ, Quad_add, ih]
lemma Quad_congr {A B} (h : ∀ j < M, ∀ k < M, ∀ i < M, ∀ l < M, blk t i l = blk t j k → A j k i l = B j k i l) :
    Quad t u A = Quad t u B :=
  S4_congr fun j a k b i c l d => by split_ifs with e; rw [h j a k b i c l d e]; /-> e : ¬blk t i l = blk t j k  ⊢ A j k i l * 0 = B j k i l * 0 -/ simp
lemma Cub_add {A B} : Cub t u x (fun c i j k a => A c i j k a + B c i j k a) = Cub t u x A + Cub t u x B := by
  simp only [Cub, add_mul, sum_add_distrib]
lemma Cub_mul {A} (r : ℝ) : Cub t u x (fun c i j k a => r * A c i j k a) = r * Cub t u x A := by
  simp only [Cub, mul_assoc, mul_sum]

variable (F : Facts)
def f1 := F.1
def f2 := F.2.1
def f3 := F.2.2.1
def f4 := F.2.2.2.1
def f5 := F.2.2.2.2.1
def f6 := F.2.2.2.2.2.1
def f7 := F.2.2.2.2.2.2.1
def f8 := F.2.2.2.2.2.2.2.1
def f9 := F.2.2.2.2.2.2.2.2.1
def f10 := F.2.2.2.2.2.2.2.2.2.1
def f11 := F.2.2.2.2.2.2.2.2.2.2.1
def f12 := F.2.2.2.2.2.2.2.2.2.2.2.1
def f13 := F.2.2.2.2.2.2.2.2.2.2.2.2.1
def f14 := F.2.2.2.2.2.2.2.2.2.2.2.2.2.1
def f15 := F.2.2.2.2.2.2.2.2.2.2.2.2.2.2.1
include F

lemma blk0 {j k} (hj : j < M) (hk : k < M) : blk 0 j k + c0 0 + ml j = ml k + M0 := (f11 F 0 (by omega) j hj k hk).1
lemma ml_le {j} (hj : j < M) : ml j ≤ 2 * M0 := Nat.lt_succ_iff.1 ((f6 F).1 j hj).1
lemma blk1 {j k} (hj : j < M) (hk : k < M) : blk 1 j k + c0 1 + M0 = ml k + ml j := by
  have := (f11 F 1 (by omega) j hj k hk).1; have := ml_le F hj; simp only [sm, one_ne_zero, if_false] at *; /-> this✝ : ml j ≤ 2 * M0;  this : blk 1 j k + c0 1 + (2 * M0 - ml j) = ml k + M0 -/ omega
lemma col0 {i j k} (hi : i < M) (hj : j < M) (hk : k < M) : col 0 (blk 0 j k) i + ml j = ml i + ml k := by
  have := ((f13 F 0 (by omega) _ (f11 F 0 (by omega) j hj k hk).2.1).2 i hi).1
  --> this : col 0 (blk 0 j k) i + M0 = c0 0 + blk 0 j k + sm 0 i
  have := blk0 F hj hk; simp only [sm, if_true] at *; /-> this✝ : blk 0 j k + c0 0 + ml j = ml k + M0;  this : col 0 (blk 0 j k) i + M0 = c0 0 + blk 0 j k + ml i -/ omega
lemma col1 {i j k} (hi : i < M) (hj : j < M) (hk : k < M) : col 1 (blk 1 j k) i = col 0 (blk 0 i k) j := by
  have := ((f13 F 1 (by omega) _ (f11 F 1 (by omega) j hj k hk).2.1).2 i hi).1
  --> this : col 1 (blk 1 j k) i + M0 = c0 1 + blk 1 j k + sm 1 i
  have := blk1 F hj hk; have := col0 F hj hi hk; have := ml_le F hi; simp only [sm, one_ne_zero, if_false] at *; /-> this✝² : blk 1 j k + c0 1 + M0 = ml k + ml j;  this✝¹ : col 0 (blk 0 i k) j + ml i = ml j + ml k;  this✝ : ml i ≤ 2 * M0;  this : col 1 (blk 1 j k) i + M0 = c0 1 + blk 1 j k + (2 * M0 - ml i) -/ omega

lemma enum1 (ht : t < 2) {b} (hb : b < nb t) (f : ℕ → ℕ → ℝ) :
    ∑ a ∈ range (cnt t b), f (pj t b a) (pk t b a) = ∑ j ∈ range M, ∑ k ∈ range M, if blk t j k = b then f j k else 0 := by
  rw [← sum_product', ← sum_filter]
  --> ⊢ ∑ a ∈ range (cnt t b), f (pj t b a) (pk t b a) = ∑ a ∈ range M ×ˢ range M with blk t a.1 a.2 = b, f a.1 a.2
  have A := f12 F t ht b hb
  --> A : ∀ a < cnt t b, pj t b a < M ∧ pk t b a < M ∧ blk t (pj t b a) (pk t b a) = b ∧ pos t (pj t b a) (pk t b a) = a
  have B := f11 F t ht
  --> B : ∀ j < M, ∀ k < M, blk t j k + c0 t + sm t j = ml k + M0 ∧ blk t j k < nb t ∧ pos t j k < cnt t (blk t j k) ∧ pj t (blk t j k) (pos t j k) = j ∧ pk t (blk t j k) (pos t j k) = k
  refine sum_nbij' (fun a => (pj t b a, pk t b a)) (fun p => pos t p.1 p.2) ?_ ?_ ?_ ?_ (fun _ _ => rfl)
  --> ⊢ ∀ a ∈ range (cnt t b), (pj t b a, pk t b a) ∈ {a ∈ range M ×ˢ range M | blk t a.1 a.2 = b}
  · intro a ha; have := A a (mem_range.1 ha); /-> a : ℕ;  ha : a ∈ range (cnt t b);  this : pj t b a < M ∧ pk t b a < M ∧ blk t (pj t b a) (pk t b a) = b ∧ pos t (pj t b a) (pk t b a) = a -/ simp [this]
  --> ⊢ ∀ a ∈ {a ∈ range M ×ˢ range M | blk t a.1 a.2 = b}, pos t a.1 a.2 ∈ range (cnt t b)
  · intro p hp; simp at hp; rw [← hp.2]; /-> p : ℕ × ℕ;  hp : (p.1 < M ∧ p.2 < M) ∧ blk t p.1 p.2 = b  ⊢ pos t p.1 p.2 ∈ range (cnt t (blk t p.1 p.2)) -/ exact mem_range.2 (B _ hp.1.1 _ hp.1.2).2.2.1
  --> ⊢ ∀ a ∈ range (cnt t b), pos t (pj t b a, pk t b a).1 (pj t b a, pk t b a).2 = a
  · intro a ha; /-> a : ℕ;  ha : a ∈ range (cnt t b) -/ exact (A a (mem_range.1 ha)).2.2.2
  --> ⊢ ∀ a ∈ {a ∈ range M ×ˢ range M | blk t a.1 a.2 = b}, (pj t b (pos t a.1 a.2), pk t b (pos t a.1 a.2)) = a
  · intro p hp; simp at hp; rw [← hp.2]; /-> p : ℕ × ℕ;  hp : (p.1 < M ∧ p.2 < M) ∧ blk t p.1 p.2 = b  ⊢ (pj t (blk t p.1 p.2) (pos t p.1 p.2), pk t (blk t p.1 p.2) (pos t p.1 p.2)) = p -/ simp [B _ hp.1.1 _ hp.1.2]

lemma enum2 (ht : t < 2) (f : ℕ → ℕ → ℕ → ℝ) :
    ∑ b ∈ range (nb t), ∑ a ∈ range (cnt t b), f b (pj t b a) (pk t b a) = ∑ j ∈ range M, ∑ k ∈ range M, f (blk t j k) j k := by
  rw [rcongr fun b hb => enum1 F ht hb (f b), sum_comm]
  --> ⊢ (∑ y ∈ range M, ∑ x ∈ range (nb t), ∑ k ∈ range M, if blk t y k = x then f x y k else 0) = …
  refine rcongr fun j hj => sum_comm.trans (rcongr fun k hk => ?_)
  --> j : ℕ;  hj : j < M;  k : ℕ;  hk : k < M
  --> ⊢ (∑ x ∈ range (nb t), if blk t j k = x then f x j k else 0) = f (blk t j k) j k
  simp [(f11 F t ht j hj k hk).2.1]

lemma Quad_blocks (ht : t < 2) (A : ℕ → ℕ → ℕ → ℕ → ℕ → ℝ) : Quad t u (fun j k i l => A (blk t j k) j k i l) =
    ∑ b ∈ range (nb t), QF (cnt t b) (fun p q => A b (pj t b p) (pk t b p) (pj t b q) (pk t b q)) fun p => XX t u (pj t b p) (pk t b p) := by
  refine Eq.trans ?_ (enum2 F ht fun b j k => ∑ q ∈ range (cnt t b),
    A b j k (pj t b q) (pk t b q) * rr (XX t u j k) (XX t u (pj t b q) (pk t b q))).symm
  --> ⊢ … = ∑ j ∈ range M, ∑ k ∈ range M, ∑ q ∈ range (cnt t (blk t j k)), A (blk t j k) j k (pj t (blk t j k) q) (pk t (blk t j k) q) * rr (XX t u j k) (XX t u (pj t (blk t j k) q) (pk t (blk t j k) q))
  refine rcongr fun j hj => rcongr fun k hk => ?_
  --> j : ℕ;  hj : j < M;  k : ℕ;  hk : k < M
  --> ⊢ ∑ i ∈ range M, ∑ l ∈ range M, (fun j k i l => (fun j k i l => A (blk t j k) j k i l) j k i l * if blk t i l = blk t j k then rr (XX t u j k) (XX t u i l) else 0) j k i l = …
  rw [enum1 F ht (f11 F t ht j hj k hk).2.1 fun i l => A (blk t j k) j k i l * rr (XX t u j k) (XX t u i l)]
  --> ⊢ … = ∑ j_1 ∈ range M, ∑ k_1 ∈ range M, if blk t j_1 k_1 = blk t j k then A (blk t j k) j k j_1 k_1 * rr (XX t u j k) (XX t u j_1 k_1) else 0
  simp

lemma Cub_blocks (ht : t < 2) (A : ℕ → ℕ → ℕ → ℕ → ℕ → ℕ → ℝ) : Cub t u x (fun c i j k a => A (blk t j k) c i a j k) =
    ∑ i ∈ range M, ∑ b ∈ range (nb t), ∑ a ∈ range (nr (col t b i)),
      rr (vv t u i * ls t u b (A b (col t b i) i a)) (x (col t b i) a) := by
  refine rcongr fun i _ => (enum2 F ht fun b j k => ∑ a ∈ range (nr (col t b i)),
    A b (col t b i) i a j k * rr (vv t u i * XX t u j k) (x (col t b i) a)).symm.trans (rcongr fun b _ => ?_)
  --> i : ℕ;  x✝¹ : i < M;  b : ℕ;  x✝ : b < nb t
  --> ⊢ ∑ a ∈ range (cnt t b), ∑ a_1 ∈ range (nr (col t b i)), A b (col t b i) i a_1 (pj t b a) (pk t b a) * rr (vv t u i * XX t u (pj t b a) (pk t b a)) (x (col t b i) a_1) = …
  rw [sum_comm]; /-> ⊢ ∑ y ∈ range (nr (col t b i)), ∑ x_1 ∈ range (cnt t b), A b (col t b i) i y (pj t b x_1) (pk t b x_1) * rr (vv t u i * XX t u (pj t b x_1) (pk t b x_1)) (x (col t b i) y) = … -/ simp only [ls, mul_sum, rr_suml, mul_left_comm (vv t u i), rr_l]

lemma Quad_one {A} : Quad 1 u A = Quad 0 u fun j k i l => A k i j l := by
  rw [Quad, S4_23, S4_12]
  --> ⊢ (S4 fun j k i l => A k i j l * if blk 1 j l = blk 1 k i then rr (XX 1 u k i) (XX 1 u j l) else 0) = Quad 0 u fun j k i l => A k i j l
  refine S4_congr fun j a k b i c l d => ?_
  --> j : ℕ;  a : j < M;  k : ℕ;  b : k < M;  i : ℕ;  c : i < M;  l : ℕ;  d : l < M
  --> ⊢ (A k i j l * …) = (fun j k i l => A k i j l) j k i l * if blk 0 i l = blk 0 j k then rr (XX 0 u j k) (XX 0 u i l) else 0
  have := blk0 F a b; have := blk0 F c d; have := blk1 F b c; have := blk1 F a d
  --> this✝² : blk 0 j k + c0 0 + ml j = ml k + M0;  this✝¹ : blk 0 i l + c0 0 + ml i = ml l + M0
  --> this✝ : blk 1 k i + c0 1 + M0 = ml i + ml k;  this : blk 1 j l + c0 1 + M0 = ml l + ml j
  congr 1; /-> ⊢ (if blk 1 j l = blk 1 k i then rr (XX 1 u k i) (XX 1 u j l) else 0) = … -/ exact if_congr (by omega) (by simp [rr, XX, vv]; ring) rfl

lemma Quad_sym : Quad 0 u C8 = 8 * Quad 0 u Cf := by
  have s1 (A) : Quad 0 u A = Quad 0 u fun j k i l => A k j l i := by
    rw [Quad, S4_12, S4_34]
    --> ⊢ (S4 fun j k i l => A k j l i * if blk 0 l i = blk 0 k j then rr (XX 0 u k j) (XX 0 u l i) else 0) = Quad 0 u fun j k i l => A k j l i
    refine S4_congr fun j a k b i c l d => ?_
    --> j : ℕ;  a : j < M;  k : ℕ;  b : k < M;  i : ℕ;  c : i < M;  l : ℕ;  d : l < M
    --> ⊢ (A k j l i * …) = (fun j k i l => A k j l i) j k i l * if blk 0 i l = blk 0 j k then rr (XX 0 u j k) (XX 0 u i l) else 0
    have := blk0 F a b; have := blk0 F c d; have := blk0 F b a; have := blk0 F d c
    --> this✝² : blk 0 j k + c0 0 + ml j = ml k + M0;  this✝¹ : blk 0 i l + c0 0 + ml i = ml l + M0
    --> this✝ : blk 0 k j + c0 0 + ml k = ml j + M0;  this : blk 0 l i + c0 0 + ml l = ml i + M0
    congr 1; /-> ⊢ (if blk 0 l i = blk 0 k j then rr (XX 0 u k j) (XX 0 u l i) else 0) = … -/ exact if_congr (by omega) (by simp [rr, XX, vv]; ring) rfl
  have s2 (A) : Quad 0 u A = Quad 0 u fun j k i l => A j i k l := by
    rw [Quad, S4_23]
    --> ⊢ (S4 fun j k i l => A j i k l * if blk 0 k l = blk 0 j i then rr (XX 0 u j i) (XX 0 u k l) else 0) = Quad 0 u fun j k i l => A j i k l
    refine S4_congr fun j a k b i c l d => ?_
    --> j : ℕ;  a : j < M;  k : ℕ;  b : k < M;  i : ℕ;  c : i < M;  l : ℕ;  d : l < M
    --> ⊢ (A j i k l * …) = (fun j k i l => A j i k l) j k i l * if blk 0 i l = blk 0 j k then rr (XX 0 u j k) (XX 0 u i l) else 0
    have := blk0 F a b; have := blk0 F c d; have := blk0 F a c; have := blk0 F b d
    --> this✝² : blk 0 j k + c0 0 + ml j = ml k + M0;  this✝¹ : blk 0 i l + c0 0 + ml i = ml l + M0
    --> this✝ : blk 0 j i + c0 0 + ml j = ml i + M0;  this : blk 0 k l + c0 0 + ml k = ml l + M0
    congr 1; /-> ⊢ (if blk 0 k l = blk 0 j i then rr (XX 0 u j i) (XX 0 u k l) else 0) = … -/ exact if_congr (by omega) (by simp [rr, XX, vv]; ring) rfl
  have e1 : Quad 0 u (fun j k i l => Ct j k (pos 0 i l)) = Quad 0 u Cf := Quad_congr fun j a k b i c l d e => by
    --> j : ℕ;  a : j < M;  k : ℕ;  b : k < M;  i : ℕ;  c : i < M;  l : ℕ;  d : l < M
    --> e : blk 0 i l = blk 0 j k  ⊢ Ct j k (pos 0 i l) = Cf j k i l
    obtain ⟨-, -, h1, h2, h3⟩ := f11 F 0 (by omega) i c l d
    --> h1 : pos 0 i l < cnt 0 (blk 0 i l);  h2 : pj 0 (blk 0 i l) (pos 0 i l) = i
    --> h3 : pk 0 (blk 0 i l) (pos 0 i l) = l
    rw [Ct, ← e, if_pos h1, h2, h3, fine_eq]
  have e2 : Quad 0 u C2 = 2 * Quad 0 u Cf := by
    unfold C2; rw [Quad_add, ← s1 fun j k i l => Ct j k (pos 0 i l), e1]; /-> ⊢ Quad 0 u Cf + Quad 0 u Cf = 2 * Quad 0 u Cf -/ ring
  have e4 : Quad 0 u C4 = 4 * Quad 0 u Cf := by unfold C4; rw [Quad_add, ← s2 C2, e2]; /-> ⊢ 2 * Quad 0 u Cf + 2 * Quad 0 u Cf = 4 * Quad 0 u Cf -/ ring
  have := (s1 C4).trans ((s2 _).trans (s1 _))
  --> this : Quad 0 u C4 = Quad 0 u fun j k i l => C4 l k i j
  unfold C8; rw [Quad_add, ← this, e4]; /-> ⊢ 4 * Quad 0 u Cf + 4 * Quad 0 u Cf = 8 * Quad 0 u Cf -/ ring

lemma gram_pos : 0 ≤ Quad 0 u Cf + Quad 0 u (Dg 0) + Quad 1 u (Dg 1) := by
  have p (t) (ht : t < 2) : 0 ≤ Quad t u (Gram t) :=
    (rpos fun b hb => QF_psd (f15 F t ht b hb) _).trans_eq (Quad_blocks F ht fun _ => Gram t).symm
  have a := p 0 (by omega)
  --> a : 0 ≤ Quad 0 u (Gram 0)
  have b := p 1 (by omega)
  --> b : 0 ≤ Quad 1 u (Gram 1)
  unfold Gram at a b
  --> a : 0 ≤ Quad 0 u fun j k i l => Dg 0 j k i l + 1 / 16 * if 0 = 0 then C8 j k i l else C8 i j k l
  --> b : 0 ≤ Quad 1 u fun j k i l => Dg 1 j k i l + 1 / 16 * if 1 = 0 then C8 j k i l else C8 i j k l
  simp only [one_ne_zero, if_true, if_false, Quad_add, Quad_mul] at a b
  --> a : 0 ≤ Quad 0 u (Dg 0) + 1 / 16 * Quad 0 u C8
  --> b : 0 ≤ Quad 1 u (Dg 1) + 1 / 16 * Quad 1 u fun j k i => C8 i j k
  rw [Quad_one F (A := fun j k i l => C8 i j k l)] at b
  --> b : 0 ≤ Quad 1 u (Dg 1) + 1 / 16 * Quad 0 u fun j k i l => C8 j k i l
  have := Quad_sym F (u := u)
  --> this : Quad 0 u C8 = 8 * Quad 0 u Cf
  linarith

omit F in
def sideForm (t : ℕ) (u : ℕ → ℂ) (x χ : ℕ → ℕ → ℂ) : ℝ :=
  2 * ∑ i ∈ range M, ∑ b ∈ range (nb t), ∑ p ∈ range (np t b), ∑ a ∈ range (nr (col t b i)),
    Bo t b i a p * rr (vv t u i * χ b p) (x (col t b i) a) - ∑ b ∈ range (nb t), QF (np t b) (VG t b) (χ b)

omit F in
def budget (u : ℕ → ℂ) (x : ℕ → ℕ → ℂ) : ℝ :=
  ∑ i ∈ range M, ∑ c ∈ range NM, ∑ a ∈ range (nr c), mid c a * (dd c a + kl i) * (‖u i‖ ^ 2 * ‖x c a‖ ^ 2)

lemma costS_eq (ht : t < 2) {j k i l} (a : j < M) (b : k < M) (c : i < M) (d : l < M) (e : blk t i l = blk t j k)
    (o : t = 0 ∨ j ≤ k ∧ i ≤ l) : costS t j k i l = cost t j k i l := by
  obtain ⟨-, -, -, h1, h2⟩ := f11 F t ht i c l d
  --> h1 : pj t (blk t i l) (pos t i l) = i;  h2 : pk t (blk t i l) (pos t i l) = l
  obtain ⟨-, -, -, h3, h4⟩ := f11 F t ht j a k b
  --> h3 : pj t (blk t j k) (pos t j k) = j;  h4 : pk t (blk t j k) (pos t j k) = k
  unfold costS; split_ifs with h
  --> h : pos t i l ≤ pos t j k  ⊢ costT t j k (pos t i l) = cost t j k i l
  · simp only [costT, ← e, h1, h2]; /-> ⊢ (if pos t i l ≤ pos t j k ∧ (t = 0 ∨ j ≤ k ∧ i ≤ l) then cost t j k i l else 0) = cost t j k i l -/ rw [if_pos ⟨h, o⟩]
  --> h : ¬pos t i l ≤ pos t j k  ⊢ costT t i l (pos t j k) = cost t j k i l
  · simp only [costT, e, h3, h4]; rw [if_pos (by omega)]; /-> ⊢ cost t i l j k = cost t j k i l -/ simp only [cost, e, mul_comm]

lemma pair_symm {j k} (a : j < M) (b : k < M) : blk 1 (min j k) (max j k) = blk 1 j k ∧ Sw 1 (min j k) (max j k) = Sw 1 j k := by
  rcases le_total j k with h | h
  --> h : j ≤ k
  · simp [h]
  --> h : k ≤ j
  have e : blk 1 k j = blk 1 j k := by have := blk1 F a b; have := blk1 F b a; /-> this✝ : blk 1 j k + c0 1 + M0 = ml k + ml j;  this : blk 1 k j + c0 1 + M0 = ml j + ml k -/ omega
  rw [min_eq_right h, max_eq_left h]; refine ⟨e, ?_⟩
  --> ⊢ Sw 1 k j = Sw 1 j k
  ext i a
  --> i a : ℕ  ⊢ Sw 1 k j i a = Sw 1 j k i a
  simp only [Sw, e, show Sh 1 i k j a = Sh 1 i j k a by simp only [Sh, one_ne_zero, if_false]; /-> ⊢ (Tc k i j a + Tc j i k a - S0 i j k a - S0 i k j a) / 2 = (Tc j i k a + Tc k i j a - S0 i k j a - S0 i j k a) / 2 -/ ring]

lemma side_alg (ht : t < 2) (hw : 0 < wt t) :
    2 * Cub t u x (fun _ => CB t) - 2 * Cub t u x (fun c i j k a => mid c a * Sh t i j k a) - Quad t u (loss t) ≤
    gt t * sideForm t u x (fun b p => ls t u b fun j k => chi t j k p) + wt t * budget u x := by
  have e1 : Quad t u (loss t) = Quad t u (cost t) + gt t * Quad t u fun j k i l =>
      ∑ p ∈ range (np t (blk t j k)), ∑ r ∈ range (np t (blk t j k)), VG t (blk t j k) p r * (chi t j k p * chi t i l r) := by
    rw [← Quad_mul, ← Quad_add]
    --> ⊢ Quad t u (loss t) = Quad t u fun j k i l => cost t j k i l + gt t * …
    refine Quad_congr fun j a k b i c l d e => ?_
    --> j : ℕ;  a : j < M;  k : ℕ;  b : k < M;  i : ℕ;  c : i < M;  l : ℕ;  d : l < M
    --> e : blk t i l = blk t j k  ⊢ loss t j k i l = …
    unfold loss; congr 1
    --> ⊢ (if t = 0 then costS t j k i l else costS t (min j k) (max j k) (min i l) (max i l)) = cost t j k i l
    · split_ifs with h
      --> h : t = 0  ⊢ costS t j k i l = cost t j k i l
      · exact costS_eq F ht a b c d e (.inl h)
      --> h : ¬t = 0  ⊢ costS t (min j k) (max j k) (min i l) (max i l) = cost t j k i l
      obtain rfl : t = 1 := by omega
      --> ⊢ costS 1 (min j k) (max j k) (min i l) (max i l) = cost 1 j k i l
      obtain ⟨p1, p2⟩ := pair_symm F a b
      --> p1 : blk 1 (min j k) (max j k) = blk 1 j k;  p2 : Sw 1 (min j k) (max j k) = Sw 1 j k
      obtain ⟨p3, p4⟩ := pair_symm F c d
      --> p3 : blk 1 (min i l) (max i l) = blk 1 i l;  p4 : Sw 1 (min i l) (max i l) = Sw 1 i l
      rw [costS_eq F ht (by omega) (by omega) (by omega) (by omega) (by omega) (by omega)]
      --> ⊢ cost 1 (min j k) (max j k) (min i l) (max i l) = cost 1 j k i l
      simp only [cost, p1, p2, p4]
    --> ⊢ gt t * ∑ p ∈ range (np t (blk t j k)), chi t j k p * chiG t i l p = …
    · simp only [chiG, low_eq, e, mul_sum, mul_left_comm]
  have e2 := Quad_blocks F (u := u) ht fun b j k i l => ∑ p ∈ range (np t b), ∑ r ∈ range (np t b), VG t b p r * (chi t j k p * chi t i l r)
  --> e2 : (Quad t u fun j k i l => ∑ p ∈ range (np t (blk t j k)), ∑ r ∈ range (np t (blk t j k)), VG t (blk t j k) p r * (chi t j k p * chi t i l r)) = ∑ b ∈ range (nb t), QF (cnt t b) (fun p q => ∑ p_1 ∈ range (np t b), ∑ r ∈ range (np t b), VG t b p_1 r * (chi t (pj t b p) (pk t b p) p_1 * chi t (pj t b q) (pk t b q) r)) fun p => XX t u (pj t b p) (pk t b p)
  have e3 : Quad t u (cost t) = _ :=
    Quad_blocks F (u := u) ht fun b j k i l => ∑ h ∈ range M, ∑ a ∈ range (nr (col t b h)), Sw t j k h a * Sw t i l h a
  --> e3 : Quad t u (cost t) = ∑ b ∈ range (nb t), QF (cnt t b) (fun p q => ∑ h ∈ range M, ∑ a ∈ range (nr (col t b h)), Sw t (pj t b p) (pk t b p) h a * Sw t (pj t b q) (pk t b q) h a) fun p => XX t u (pj t b p) (pk t b p)
  simp only [QF_sum, QF_mul] at e2 e3
  --> e2 : … = ∑ x ∈ range (nb t), ∑ x_1 ∈ range (np t x), ∑ x_2 ∈ range (np t x), VG t x x_1 x_2 * QF (cnt t x) (fun i j => chi t (pj t x i) (pk t x i) x_1 * chi t (pj t x j) (pk t x j) x_2) fun p => XX t u (pj t x p) (pk t x p)
  --> e3 : Quad t u (cost t) = ∑ x ∈ range (nb t), ∑ x_1 ∈ range M, ∑ p ∈ range (nr (col t x x_1)), QF (cnt t x) (fun i j => Sw t (pj t x i) (pk t x i) x_1 p * Sw t (pj t x j) (pk t x j) x_1 p) fun p => XX t u (pj t x p) (pk t x p)
  simp only [QF_rank] at e2 e3
  --> e2 : … = ∑ x ∈ range (nb t), ∑ x_1 ∈ range (np t x), ∑ x_2 ∈ range (np t x), VG t x x_1 x_2 * rr (∑ i ∈ range (cnt t x), ↑(chi t (pj t x i) (pk t x i) x_1) * XX t u (pj t x i) (pk t x i)) (∑ i ∈ range (cnt t x), ↑(chi t (pj t x i) (pk t x i) x_2) * XX t u (pj t x i) (pk t x i))
  --> e3 : Quad t u (cost t) = ∑ x ∈ range (nb t), ∑ x_1 ∈ range M, ∑ x_2 ∈ range (nr (col t x x_1)), rr (∑ i ∈ range (cnt t x), ↑(Sw t (pj t x i) (pk t x i) x_1 x_2) * XX t u (pj t x i) (pk t x i)) (∑ i ∈ range (cnt t x), ↑(Sw t (pj t x i) (pk t x i) x_1 x_2) * XX t u (pj t x i) (pk t x i))
  have e4 : Cub t u x (fun _ => CB t) = gt t * ∑ i ∈ range M, ∑ b ∈ range (nb t), ∑ p ∈ range (np t b), ∑ a ∈ range (nr (col t b i)),
      Bo t b i a p * rr (vv t u i * ls t u b fun j k => chi t j k p) (x (col t b i) a) := by
    refine (Cub_mul _).trans (congrArg _ ((Cub_blocks F ht fun b _ i a j k => ∑ p ∈ range (np t b), chi t j k p * Bo t b i a p).trans ?_))
    --> ⊢ ∑ i ∈ range M, ∑ b ∈ range (nb t), ∑ a ∈ range (nr (col t b i)), rr (vv t u i * ls t u b fun j k => ∑ p ∈ range (np t b), chi t j k p * Bo t b i a p) (x (col t b i) a) = …
    refine rcongr fun i _ => rcongr fun b _ => Eq.trans (rcongr fun a _ => ?_) sum_comm
    --> i : ℕ;  x✝² : i < M;  b : ℕ;  x✝¹ : b < nb t;  a : ℕ;  x✝ : a < nr (col t b i)
    --> ⊢ … = ∑ y ∈ range (np t b), Bo t b i a y * rr (vv t u i * ls t u b fun j k => chi t j k y) (x (col t b i) a)
    simp only [← rr_l, ← rr_suml, ls, mul_sum, ofReal_sum, sum_mul]
    --> ⊢ rr (∑ x ∈ range (cnt t b), ∑ i_1 ∈ range (np t b), vv t u i * (↑(chi t (pj t b x) (pk t b x) i_1 * Bo t b i a i_1) * XX t u (pj t b x) (pk t b x))) (x (col t b i) a) = rr (∑ i_1 ∈ range (np t b), ∑ i_2 ∈ range (cnt t b), ↑(Bo t b i a i_1) * (vv t u i * (↑(chi t (pj t b i_2) (pk t b i_2) i_1) * XX t u (pj t b i_2) (pk t b i_2)))) (x (col t b i) a)
    rw [sum_comm]; congr 1; /-> ⊢ ∑ y ∈ range (np t b), ∑ x ∈ range (cnt t b), vv t u i * (↑(chi t (pj t b x) (pk t b x) y * Bo t b i a y) * XX t u (pj t b x) (pk t b x)) = ∑ i_1 ∈ range (np t b), … -/ exact rcongr fun _ _ => rcongr fun _ _ => by push_cast; /-> x✝² : x✝³ < np t b;  x✝ : x✝¹ < cnt t b  ⊢ vv t u i * (↑(chi t (pj t b x✝¹) (pk t b x✝¹) x✝³) * ↑(Bo t b i a x✝³) * XX t u (pj t b x✝¹) (pk t b x✝¹)) = ↑(Bo t b i a x✝³) * (vv t u i * (↑(chi t (pj t b x✝¹) (pk t b x✝¹) x✝³) * XX t u (pj t b x✝¹) (pk t b x✝¹))) -/ ring
  --> e4 : (Cub t u x fun x => CB t) = gt t * ∑ i ∈ range M, ∑ b ∈ range (nb t), ∑ p ∈ range (np t b), ∑ a ∈ range (nr (col t b i)), Bo t b i a p * rr (vv t u i * ls t u b fun j k => chi t j k p) (x (col t b i) a)
  have e5 := Cub_blocks F (u := u) (x := x) ht fun _ c i a j k => mid c a * Sh t i j k a
  --> e5 : (Cub t u x fun c i j k a => mid c a * Sh t i j k a) = ∑ i ∈ range M, ∑ b ∈ range (nb t), ∑ a ∈ range (nr (col t b i)), rr (vv t u i * ls t u b fun j k => mid (col t b i) a * Sh t i j k a) (x (col t b i) a)
  have cs : -2 * Cub t u x (fun c i j k a => mid c a * Sh t i j k a) - Quad t u (cost t) ≤ wt t * budget u x := by
    rw [e5, e3, sum_comm (s := range (nb t)), budget]
    simp only [mul_sum, ← sum_sub_distrib]
    refine rmono fun i hi => ?_
    --> i : ℕ;  hi : i < M  ⊢ (long)
    have C (b) (hb : b < nb t) := (f13 F t ht b hb).2 i hi
    --> C : ∀ b < nb t, col t b i + M0 = c0 t + b + sm t i ∧ col t b i < NM  ⊢ (long)
    refine le_trans ?_ (sum_le_sum_of_subset_of_nonneg (s := (range (nb t)).image fun b => col t b i)
      (image_subset_iff.2 fun b hb => mem_range.2 (C b (mem_range.1 hb)).2) fun c hc _ => rpos fun a ha => ?_)
    swap
    --> c : ℕ;  hc : c ∈ range NM;  x✝ : c ∉ image (fun b => col t b i) (range (nb t));  a : ℕ;  ha : a < nr c
    --> ⊢ 0 ≤ wt t * (mid c a * (dd c a + kl i) * (‖u i‖ ^ 2 * ‖x c a‖ ^ 2))
    · obtain ⟨m, d⟩ := f7 F c (mem_range.1 hc) a ha; have := d i hi; /-> m : 0 ≤ mid c a;  d : ∀ l < M, 0 < dd c a + kl l;  this : 0 < dd c a + kl i -/ positivity
    rw [sum_image fun a ha b hb e => by have := C a (mem_range.1 ha); have := C b (mem_range.1 hb); /-> a : ℕ;  ha : a ∈ ↑(range (nb t));  b : ℕ;  hb : b ∈ ↑(range (nb t));  e : col t a i = col t b i;  this✝ : col t a i + M0 = c0 t + a + sm t i ∧ col t a i < NM;  this : col t b i + M0 = c0 t + b + sm t i ∧ col t b i < NM  ⊢ a = b -/ omega]
    refine rmono fun b hb => rmono fun a ha => ?_
    --> b : ℕ;  hb : b < nb t;  a : ℕ;  ha : a < nr (col t b i)
    --> ⊢ -2 * rr (vv t u i * ls t u b fun j k => mid (col t b i) a * Sh t i j k a) (x (col t b i) a) - rr (∑ i_1 ∈ range (cnt t b), ↑(Sw t (pj t b i_1) (pk t b i_1) i a) * XX t u (pj t b i_1) (pk t b i_1)) (∑ i_1 ∈ range (cnt t b), ↑(Sw t (pj t b i_1) (pk t b i_1) i a) * XX t u (pj t b i_1) (pk t b i_1)) ≤ wt t * (mid (col t b i) a * (dd (col t b i) a + kl i) * (‖u i‖ ^ 2 * ‖x (col t b i) a‖ ^ 2))
    obtain ⟨m, d⟩ := f7 F _ (C b hb).2 a ha
    --> m : 0 ≤ mid (col t b i) a;  d : ∀ l < M, 0 < dd (col t b i) a + kl l
    have d := mul_pos hw (d i hi)
    --> d : 0 < wt t * (dd (col t b i) a + kl i)
    have s1 : ∑ p ∈ range (cnt t b), Sw t (pj t b p) (pk t b p) i a * XX t u (pj t b p) (pk t b p) =
        isq t i (col t b i) a * ls t u b fun j k => Sh t i j k a := by
      rw [ls, mul_sum]; refine rcongr fun p hp => ?_
      --> p : ℕ;  hp : p < cnt t b
      --> ⊢ … = ↑(isq t i (col t b i) a) * (↑(Sh t i (pj t b p) (pk t b p) a) * XX t u (pj t b p) (pk t b p))
      simp only [Sw, (f12 F t ht b hb p hp).2.2.1, if_pos ha, low_eq, ofReal_mul, mul_assoc]
    have s2 : (ls t u b fun j k => mid (col t b i) a * Sh t i j k a) = mid (col t b i) a * ls t u b fun j k => Sh t i j k a := by
      simp only [ls, mul_sum, ofReal_mul, mul_assoc]
    have n : ‖u i‖ = ‖vv t u i‖ := by unfold vv; /-> ⊢ ‖u i‖ = ‖if t = 0 then u i else (starRingEnd ℂ) (u i)‖ -/ split_ifs <;> simp
    rw [s1, s2, mul_left_comm (vv t u i), rr_l, rr_l, rr_r, ← mul_assoc (isq ..), isq, fine_eq, Real.mul_self_sqrt (by positivity), n]
    --> ⊢ -2 * (mid (col t b i) a * rr (vv t u i * ls t u b fun j k => Sh t i j k a) (x (col t b i) a)) - mid (col t b i) a / (wt t * (dd (col t b i) a + kl i)) * rr (ls t u b fun j k => Sh t i j k a) (ls t u b fun j k => Sh t i j k a) ≤ wt t * (… * (‖vv t u i‖ ^ 2 * ‖x (col t b i) a‖ ^ 2))
    rw [← mul_assoc (wt t), mul_left_comm (wt t)]
    --> ⊢ … ≤ mid (col t b i) a * (wt t * (dd (col t b i) a + kl i)) * …
    generalize (ls t u b fun j k => Sh t i j k a) = σ, vv t u i = v, x (col t b i) a = y, mid (col t b i) a = μ,
      wt t * (dd (col t b i) a + kl i) = β at m d ⊢
    --> σ v y : ℂ;  μ β : ℝ;  m : 0 ≤ μ;  d : 0 < β
    --> ⊢ -2 * (μ * rr (v * σ) y) - μ / β * rr σ σ ≤ μ * β * (‖v‖ ^ 2 * ‖y‖ ^ 2)
    have : 0 ≤ μ / β * ‖σ + β * (conj v * y)‖ ^ 2 := by positivity
    rw [← sub_nonneg]; refine this.trans_eq ?_
    --> ⊢ μ / β * ‖σ + ↑β * ((starRingEnd ℂ) v * y)‖ ^ 2 = μ * β * (‖v‖ ^ 2 * ‖y‖ ^ 2) - (-2 * (μ * rr (v * σ) y) - μ / β * rr σ σ)
    simp only [nsq, rr]; simp; field_simp; /-> ⊢ μ * ((σ.re + β * (v.re * y.re + v.im * y.im)) ^ 2 + (σ.im + β * (v.re * y.im + -(y.re * v.im))) ^ 2) = μ * (β ^ 2 * (v.re ^ 2 + v.im ^ 2) * (y.re ^ 2 + y.im ^ 2) - (-(β * 2 * (y.re * (σ.re * v.re - v.im * σ.im) - y.im * (-(v.re * σ.im) + -(σ.re * v.im)))) - (σ.re ^ 2 + σ.im ^ 2))) -/ ring
  rw [e1, e2, e4]
  simp only [sideForm, QF, ls] at cs ⊢
  linarith

lemma Cub_one {A} : Cub 1 u x A = Cub 0 u x fun c i j k a => A c j i k a := by
  refine sum_comm.trans (rcongr fun i a => rcongr fun j b => rcongr fun k c => ?_)
  --> i : ℕ;  a : i < M;  j : ℕ;  b : j < M;  k : ℕ;  c : k < M
  --> ⊢ ∑ a ∈ range (nr (col 1 (blk 1 i k) j)), A (col 1 (blk 1 i k) j) j i k a * rr (vv 1 u j * XX 1 u i k) (x (col 1 (blk 1 i k) j) a) = ∑ a ∈ range (nr (col 0 (blk 0 j k) i)), (fun c i j k a => A c j i k a) (col 0 (blk 0 j k) i) i j k a * rr (vv 0 u i * XX 0 u j k) (x (col 0 (blk 0 j k) i) a)
  rw [col1 F b a c]; /-> ⊢ ∑ a ∈ range (nr (col 0 (blk 0 j k) i)), A (col 0 (blk 0 j k) i) j i k a * rr (vv 1 u j * XX 1 u i k) (x (col 0 (blk 0 j k) i) a) = … -/ simp [XX, vv, mul_left_comm]

lemma Cub_swap (A) : Cub 0 u x A = Cub 0 u x fun c i j k a => A c k j i a := by
  refine sum_comm.trans (Eq.trans (rcongr fun j b => sum_comm.trans (rcongr fun i a => rcongr fun k c => ?_)) sum_comm)
  --> j : ℕ;  b : j < M;  i : ℕ;  a : i < M;  k : ℕ;  c : k < M
  --> ⊢ ∑ a ∈ range (nr (col 0 (blk 0 j i) k)), A (col 0 (blk 0 j i) k) k j i a * rr (vv 0 u k * XX 0 u j i) (x (col 0 (blk 0 j i) k) a) = ∑ a ∈ range (nr (col 0 (blk 0 j k) i)), (fun c i j k a => A c k j i a) (col 0 (blk 0 j k) i) i j k a * rr (vv 0 u i * XX 0 u j k) (x (col 0 (blk 0 j k) i) a)
  rw [show col 0 (blk 0 j i) k = col 0 (blk 0 j k) i by have := col0 F a b c; have := col0 F c b a; /-> this✝ : col 0 (blk 0 j k) i + ml j = ml i + ml k;  this : col 0 (blk 0 j i) k + ml j = ml k + ml i -/ omega]
  --> ⊢ ∑ a ∈ range (nr (col 0 (blk 0 j k) i)), A (col 0 (blk 0 j k) i) k j i a * rr (vv 0 u k * XX 0 u j i) (x (col 0 (blk 0 j k) i) a) = …
  refine rcongr fun _ _ => ?_
  --> x✝ : x✝¹ < nr (col 0 (blk 0 j k) i)
  --> ⊢ A (col 0 (blk 0 j k) i) k j i x✝¹ * rr (vv 0 u k * XX 0 u j i) (x (col 0 (blk 0 j k) i) x✝¹) = (fun c i j k a => A c k j i a) (col 0 (blk 0 j k) i) i j k x✝¹ * rr (vv 0 u i * XX 0 u j k) (x (col 0 (blk 0 j k) i) x✝¹)
  congr 2; simp [XX, vv]; /-> ⊢ u k * ((starRingEnd ℂ) (u j) * u i) = u i * ((starRingEnd ℂ) (u j) * u k) -/ ring

lemma cubic_eq (hu : ∀ l, u l = x (ml l) (la l)) :
    (∑ i ∈ range M, ‖u i‖ ^ 2) * (∑ l ∈ range M, ∑ b ∈ range (nr (ml l)), Lin l b * rr (u l) (x (ml l) b)) +
      Cub 0 u x (fun _ => CB 0) + Cub 1 u x (fun _ => CB 1) =
    Cub 0 u x (fun c i j k a => mid c a * Sh 0 i j k a) + Cub 1 u x (fun c i j k a => mid c a * Sh 1 i j k a) +
      Quad 0 u fun j k i l => Tc i j k (la l) := by
  have e1 : Cub 0 u x (fun _ i j k a => kron i j * Lin k a) =
      (∑ i ∈ range M, ‖u i‖ ^ 2) * (∑ l ∈ range M, ∑ b ∈ range (nr (ml l)), Lin l b * rr (u l) (x (ml l) b)) := by
    rw [sum_mul]; refine rcongr fun i hi => ?_
    --> i : ℕ;  hi : i < M
    --> ⊢ ∑ j ∈ range M, ∑ k ∈ range M, ∑ a ∈ range (nr (col 0 (blk 0 j k) i)), (fun x i j k a => kron i j * Lin k a) (col 0 (blk 0 j k) i) i j k a * rr (vv 0 u i * XX 0 u j k) (x (col 0 (blk 0 j k) i) a) = ‖u i‖ ^ 2 * …
    simp only [mul_assoc, ← mul_sum]
    --> ⊢ ∑ x_1 ∈ range M, kron i x_1 * ∑ i_1 ∈ range M, ∑ i_2 ∈ range (nr (col 0 (blk 0 x_1 i_1) i)), Lin i_1 i_2 * rr (vv 0 u i * XX 0 u x_1 i_1) (x (col 0 (blk 0 x_1 i_1) i) i_2) = …
    rw [kron_sum hi, mul_sum]; refine rcongr fun k hk => ?_
    --> k : ℕ;  hk : k < M
    --> ⊢ ∑ i_1 ∈ range (nr (col 0 (blk 0 i k) i)), Lin k i_1 * rr (vv 0 u i * XX 0 u i k) (x (col 0 (blk 0 i k) i) i_1) = ‖u i‖ ^ 2 * ∑ b ∈ range (nr (ml k)), Lin k b * rr (u k) (x (ml k) b)
    rw [show col 0 (blk 0 i k) i = ml k by have := col0 F hi hi hk; omega, mul_sum]
    --> ⊢ ∑ i_1 ∈ range (nr (ml k)), Lin k i_1 * rr (vv 0 u i * XX 0 u i k) (x (ml k) i_1) = ∑ i_1 ∈ range (nr (ml k)), ‖u i‖ ^ 2 * (Lin k i_1 * rr (u k) (x (ml k) i_1))
    exact rcongr fun a _ => by rw [nsq]; simp [rr, XX, vv]; /-> a : ℕ;  x✝ : a < nr (ml k)  ⊢ Lin k a * (((u i).re * ((u i).re * (u k).re + (u i).im * (u k).im) + (u i).im * (-((u i).re * (u k).im) + (u i).im * (u k).re)) * (x (ml k) a).re - ((u i).re * (-((u i).re * (u k).im) + (u i).im * (u k).re) + -((u i).im * ((u i).re * (u k).re + (u i).im * (u k).im))) * (x (ml k) a).im) = ((u i).re ^ 2 + (u i).im ^ 2) * (Lin k a * ((u k).re * (x (ml k) a).re + (u k).im * (x (ml k) a).im)) -/ ring
  --> e1 : (Cub 0 u x fun x i j k a => kron i j * Lin k a) = (∑ i ∈ range M, ‖u i‖ ^ 2) * ∑ l ∈ range M, ∑ b ∈ range (nr (ml l)), Lin l b * rr (u l) (x (ml l) b)
  have e2 : Cub 0 u x (fun c i j k a => (1 - mid c a) * Tc i j k a) = Quad 0 u fun j k i l => Tc i j k (la l) := by
    rw [Quad, S4_23, S4_12]
    --> ⊢ … = S4 fun j k i l => Tc j k i (la l) * if blk 0 j l = blk 0 k i then rr (XX 0 u k i) (XX 0 u j l) else 0
    refine rcongr fun i a => rcongr fun j b => rcongr fun k c => ?_
    --> i : ℕ;  a : i < M;  j : ℕ;  b : j < M;  k : ℕ;  c : k < M
    --> ⊢ ∑ a ∈ range (nr (col 0 (blk 0 j k) i)), (fun c i j k a => (1 - mid c a) * Tc i j k a) (col 0 (blk 0 j k) i) i j k a * rr (vv 0 u i * XX 0 u j k) (x (col 0 (blk 0 j k) i) a) = ∑ l ∈ range M, (fun j k i l => …) i j k l
    simp only [mid, sub_sub_cancel, sum_mul]
    --> ⊢ ∑ x_1 ∈ range (nr (col 0 (blk 0 j k) i)), ∑ i_1 ∈ range M, kron (ml i_1) (col 0 (blk 0 j k) i) * kron (la i_1) x_1 * Tc i j k x_1 * rr (vv 0 u i * XX 0 u j k) (x (col 0 (blk 0 j k) i) x_1) = ∑ x ∈ range M, Tc i j k (la x) * if blk 0 i x = blk 0 j k then rr (XX 0 u j k) (XX 0 u i x) else 0
    refine sum_comm.trans (rcongr fun l d => ?_)
    --> l : ℕ;  d : l < M
    --> ⊢ ∑ x_1 ∈ range (nr (col 0 (blk 0 j k) i)), kron (ml l) (col 0 (blk 0 j k) i) * kron (la l) x_1 * Tc i j k x_1 * … = Tc i j k (la l) * if blk 0 i l = blk 0 j k then rr (XX 0 u j k) (XX 0 u i l) else 0
    have := col0 F a b c; have := blk0 F a d; have := blk0 F b c
    --> this✝¹ : col 0 (blk 0 j k) i + ml j = ml i + ml k;  this✝ : blk 0 i l + c0 0 + ml i = ml l + M0
    --> this : blk 0 j k + c0 0 + ml j = ml k + M0
    split_ifs with h
    --> h : blk 0 i l = blk 0 j k  ⊢ … = Tc i j k (la l) * rr (XX 0 u j k) (XX 0 u i l)
    · rw [show col 0 (blk 0 j k) i = ml l by omega]
      --> ⊢ ∑ x_1 ∈ range (nr (ml l)), kron (ml l) (ml l) * kron (la l) x_1 * Tc i j k x_1 * rr (vv 0 u i * XX 0 u j k) (x (ml l) x_1) = …
      simp only [mul_assoc, ← mul_sum]; rw [kron_sum ((f6 F).1 l d).2.1, ← hu]; simp [kron, rr, XX, vv]; left; ring
    --> h : ¬blk 0 i l = blk 0 j k  ⊢ … = Tc i j k (la l) * 0
    · simp [kron, show ml l ≠ col 0 (blk 0 j k) i by omega]
  have e3 : Cub 0 u x (fun _ => Tc) = Cub 0 u x (fun c i j k a => (1 - mid c a) * Tc i j k a) +
      Cub 0 u x (fun c i j k a => mid c a * Tc i j k a) := by rw [← Cub_add]; congr 1; ext; /-> x✝⁴ x✝³ x✝² x✝¹ x✝ : ℕ  ⊢ Tc x✝³ x✝² x✝¹ x✝ = (1 - mid x✝⁴ x✝) * Tc x✝³ x✝² x✝¹ x✝ + mid x✝⁴ x✝ * Tc x✝³ x✝² x✝¹ x✝ -/ ring
  --> e3 : (Cub 0 u x fun x => Tc) = (Cub 0 u x fun c i j k a => (1 - mid c a) * Tc i j k a) + Cub 0 u x fun c i j k a => mid c a * Tc i j k a
  have e4 : 2 * Cub 1 u x (fun c i j k a => mid c a * Sh 1 i j k a) + Cub 0 u x (fun c i j k a => mid c a * Sh 0 i j k a) +
      Cub 0 u x (fun c i j k a => mid c a * Sh 0 k j i a) =
      Cub 0 u x (fun c i j k a => mid c a * Tc i j k a) + Cub 0 u x (fun c i j k a => mid c a * Tc k j i a) := by
    rw [Cub_one F, ← Cub_mul, ← Cub_add, ← Cub_add, ← Cub_add]; congr 1; ext
    --> x✝⁴ x✝³ x✝² x✝¹ x✝ : ℕ
    --> ⊢ 2 * (mid x✝⁴ x✝ * Sh 1 x✝² x✝³ x✝¹ x✝) + mid x✝⁴ x✝ * Sh 0 x✝³ x✝² x✝¹ x✝ + mid x✝⁴ x✝ * Sh 0 x✝¹ x✝² x✝³ x✝ = mid x✝⁴ x✝ * Tc x✝³ x✝² x✝¹ x✝ + mid x✝⁴ x✝ * Tc x✝¹ x✝² x✝³ x✝
    simp only [Sh, if_true, one_ne_zero, if_false]; /-> ⊢ 2 * (mid x✝⁴ x✝ * ((Tc x✝³ x✝² x✝¹ x✝ + Tc x✝¹ x✝² x✝³ x✝ - S0 x✝² x✝¹ x✝³ x✝ - S0 x✝² x✝³ x✝¹ x✝) / 2)) + mid x✝⁴ x✝ * S0 x✝² x✝¹ x✝³ x✝ + mid x✝⁴ x✝ * S0 x✝² x✝³ x✝¹ x✝ = … -/ ring
  have e5 := Cub_swap F (u := u) (x := x) fun c i j k a => mid c a * Sh 0 i j k a
  --> e5 : (Cub 0 u x fun c i j k a => mid c a * Sh 0 i j k a) = Cub 0 u x fun c i j k a => mid c a * Sh 0 k j i a
  have e6 := Cub_swap F (u := u) (x := x) fun c i j k a => mid c a * Tc i j k a
  --> e6 : (Cub 0 u x fun c i j k a => mid c a * Tc i j k a) = Cub 0 u x fun c i j k a => mid c a * Tc k j i a
  have e7 : Cub 0 u x (fun _ => Tc) = Cub 0 u x (fun _ i j k a => kron i j * Lin k a) + Cub 0 u x (fun _ => CB 0) + Cub 1 u x (fun _ => CB 1) := by
    rw [Cub_one F, ← Cub_add, ← Cub_add]; /-> ⊢ (Cub 0 u x fun x => Tc) = Cub 0 u x fun c i j k a => kron i j * Lin k a + CB 0 i j k a + CB 1 j i k a -/ rfl
  --> e7 : (Cub 0 u x fun x => Tc) = ((Cub 0 u x fun x i j k a => kron i j * Lin k a) + Cub 0 u x fun x => CB 0) + Cub 1 u x fun x => CB 1
  linarith

omit F in
def quadric (u : ℕ → ℂ) (p : ℕ) : ℂ := ∑ j ∈ range M, ∑ k ∈ range M, cv p j k * (conj (u j) * u k)

lemma quartic_pos : (gt 0 + gt 1) / 2 * Quad 0 u (fun j k i l => ∑ q ∈ range NQ, wq q * (ev j q * ev k q) * (ev i q * ev l q)) +
    Quad 0 u (loss 0) + Quad 1 u (loss 1) + ∑ p ∈ range NO, kc p * ‖quadric u p‖ ^ 2 ≤
    2 * Quad 0 u (fun j k i l => Tc i j k (la l)) +
      (shift * ∑ j ∈ range M, ‖u j‖ ^ 2 + kap * ∑ j ∈ range NO, ‖u j‖ ^ 2) * ∑ j ∈ range M, ‖u j‖ ^ 2 := by
  have := gram_pos F (u := u)
  --> this : 0 ≤ Quad 0 u Cf + Quad 0 u (Dg 0) + Quad 1 u (Dg 1)
  unfold Cf at this
  --> this : 0 ≤ (Quad 0 u fun j k i l => 2 * Tc i j k (la l) - (gt 0 + gt 1) / 2 * ∑ q ∈ range NQ, wq q * (ev j q * ev k q) * (ev i q * ev l q) - (loss 0 j k i l + Dg 0 j k i l) - (loss 1 k i j l + Dg 1 k i j l) - ∑ p ∈ range NO, kc p * (cv p j k * cv p i l) + (shift + if j < NO then kap else 0) * kron j k * kron i l) + Quad 0 u (Dg 0) + Quad 1 u (Dg 1)
  rw [Quad_add, Quad_sub, Quad_sub, Quad_sub, Quad_sub, Quad_add, Quad_add, Quad_mul, Quad_mul, ← Quad_one F (A := loss 1),
    ← Quad_one F (A := Dg 1), Quad_sum NO] at this
  --> this : 0 ≤ ((((2 * Quad 0 u fun j k i l => Tc i j k (la l)) - (gt 0 + gt 1) / 2 * Quad 0 u fun j k i l => …) - (Quad 0 u (loss 0) + Quad 0 u (Dg 0)) - (Quad 1 u (loss 1) + Quad 1 u (Dg 1)) - ∑ p ∈ range NO, Quad 0 u fun j k i l => kc p * (cv p j k * cv p i l)) + Quad 0 u fun j k i l => …) + Quad 0 u (Dg 0) + Quad 1 u (Dg 1)
  have e1 : ∑ p ∈ range NO, Quad 0 u (fun j k i l => kc p * (cv p j k * cv p i l)) = ∑ p ∈ range NO, kc p * ‖quadric u p‖ ^ 2 := by
    refine rcongr fun p hp => ?_
    --> p : ℕ;  hp : p < NO
    --> ⊢ (Quad 0 u fun j k i l => kc p * (cv p j k * cv p i l)) = kc p * ‖quadric u p‖ ^ 2
    rw [Quad_mul, ← rr_self, quadric]; congr 1
    --> ⊢ (Quad 0 u fun j k i l => cv p j k * cv p i l) = rr (∑ j ∈ range M, ∑ k ∈ range M, ↑(cv p j k) * ((starRingEnd ℂ) (u j) * u k)) (∑ j ∈ range M, ∑ k ∈ range M, ↑(cv p j k) * ((starRingEnd ℂ) (u j) * u k))
    simp only [↓rr_suml]; simp only [rr_sumr, rr_l, rr_r, mul_sum]
    --> ⊢ … = ∑ x ∈ range M, ∑ x_1 ∈ range M, ∑ x_2 ∈ range M, ∑ x_3 ∈ range M, cv p x_2 x_3 * (cv p x x_1 * rr ((starRingEnd ℂ) (u x) * u x_1) ((starRingEnd ℂ) (u x_2) * u x_3))
    refine S4_congr fun j a k b i c l d => ?_
    --> j : ℕ;  a : j < M;  k : ℕ;  b : k < M;  i : ℕ;  c : i < M;  l : ℕ;  d : l < M
    --> ⊢ ((fun j k i l => cv p j k * cv p i l) j k i l * if blk 0 i l = blk 0 j k then rr (XX 0 u j k) (XX 0 u i l) else 0) = cv p i l * (cv p j k * rr ((starRingEnd ℂ) (u j) * u k) ((starRingEnd ℂ) (u i) * u l))
    rcases (f14 F p hp).2 j a k b with h | h
    --> h : blk 0 j k = cb p
    · rcases (f14 F p hp).2 i c l d with h' | h'
      --> h' : blk 0 i l = cb p
      · rw [if_pos (by omega)]; simp only [XX, vv, if_true]; /-> ⊢ cv p j k * cv p i l * … = cv p i l * (cv p j k * rr ((starRingEnd ℂ) (u j) * u k) ((starRingEnd ℂ) (u i) * u l)) -/ ring
      --> h' : cv p i l = 0
      · simp [h']
    --> h : cv p j k = 0
    · simp [h]
  have e2 : Quad 0 u (fun j k i l => (shift + if j < NO then kap else 0) * kron j k * kron i l) =
      (∑ j ∈ range M, (shift + if j < NO then kap else 0) * ‖u j‖ ^ 2) * ∑ j ∈ range M, ‖u j‖ ^ 2 := by
    rw [sum_mul]; refine rcongr fun j a => ?_
    --> j : ℕ;  a : j < M
    --> ⊢ ∑ k ∈ range M, ∑ i ∈ range M, ∑ l ∈ range M, (fun j k i l => (fun j k i l => …) j k i l * if blk 0 i l = blk 0 j k then rr (XX 0 u j k) (XX 0 u i l) else 0) j k i l = … * ∑ j ∈ range M, ‖u j‖ ^ 2
    simp only [mul_assoc, ← mul_sum]; rw [kron_sum a, mul_sum (a := ‖u j‖ ^ 2)]; congr 1
    --> ⊢ (∑ i ∈ range M, ∑ i_1 ∈ range M, kron i i_1 * if blk 0 i i_1 = blk 0 j j then rr (XX 0 u j j) (XX 0 u i i_1) else 0) = ∑ i ∈ range M, ‖u j‖ ^ 2 * ‖u i‖ ^ 2
    refine rcongr fun i b => ?_
    --> i : ℕ;  b : i < M  ⊢ (∑ i_1 ∈ range M, …) = ‖u j‖ ^ 2 * ‖u i‖ ^ 2
    rw [kron_sum b, if_pos (by have := blk0 F a a; have := blk0 F b b; omega), nsq, nsq]; simp [rr, XX, vv]; /-> ⊢ ((u j).re * (u j).re + (u j).im * (u j).im) * ((u i).re * (u i).re + (u i).im * (u i).im) - (-((u j).re * (u j).im) + (u j).im * (u j).re) * ((u i).re * (u i).im + -((u i).im * (u i).re)) = ((u j).re ^ 2 + (u j).im ^ 2) * ((u i).re ^ 2 + (u i).im ^ 2) -/ ring
  have e3 : ∑ j ∈ range M, (shift + if j < NO then kap else 0) * ‖u j‖ ^ 2 =
      shift * ∑ j ∈ range M, ‖u j‖ ^ 2 + kap * ∑ j ∈ range NO, ‖u j‖ ^ 2 := by
    simp only [add_mul, sum_add_distrib, mul_sum, ite_mul, zero_mul, ← sum_filter]
    --> ⊢ ∑ x ∈ range M, shift * ‖u x‖ ^ 2 + ∑ a ∈ range M with a < NO, kap * ‖u a‖ ^ 2 = ∑ i ∈ range M, shift * ‖u i‖ ^ 2 + ∑ i ∈ range NO, kap * ‖u i‖ ^ 2
    congr 2; ext j; have := (f2 F).2.2.2.2.2.2.2.2; simp; /-> j : ℕ;  this : NO ≤ M  ⊢ j < NO → j < M -/ omega
  rw [e1, e2, e3] at this
  --> this : 0 ≤ … - ∑ p ∈ range NO, kc p * ‖quadric u p‖ ^ 2 + (shift * ∑ j ∈ range M, ‖u j‖ ^ 2 + kap * ∑ j ∈ range NO, ‖u j‖ ^ 2) * ∑ j ∈ range M, ‖u j‖ ^ 2 + Quad 0 u (Dg 0) + Quad 1 u (Dg 1)
  linarith

omit F in
lemma QF_low (A : ℕ → ℕ → ℝ) (h : ∀ l < M, ml l < NM ∧ la l < nr (ml l)) :
    ∑ c ∈ range NM, QF (nr c) (fun a b => ∑ l ∈ range M, kron (ml l) c * (kron (la l) a * A l b)) (x c) =
    ∑ l ∈ range M, ∑ b ∈ range (nr (ml l)), A l b * rr (x (ml l) (la l)) (x (ml l) b) := by
  simp only [QF_sum, QF_mul]
  --> ⊢ ∑ x_1 ∈ range NM, ∑ x_2 ∈ range M, kron (ml x_2) x_1 * QF (nr x_1) (fun i j => kron (la x_2) i * A x_2 j) (x x_1) = …
  refine sum_comm.trans (rcongr fun l hl => ?_)
  --> l : ℕ;  hl : l < M
  --> ⊢ ∑ x_1 ∈ range NM, kron (ml l) x_1 * QF (nr x_1) (fun i j => kron (la l) i * A l j) (x x_1) = …
  rw [kron_sum (h l hl).1, QF_rank, kron_sumc (h l hl).2]; /-> ⊢ rr (x (ml l) (la l)) (∑ i ∈ range (nr (ml l)), ↑(A l i) * x (ml l) i) = … -/ simp only [rr_sumr, rr_r]

lemma norm_split (hu : ∀ l, u l = x (ml l) (la l)) : ∑ c ∈ range NM, ∑ a ∈ range (nr c), ‖x c a‖ ^ 2 =
    ∑ l ∈ range M, ‖u l‖ ^ 2 + ∑ c ∈ range NM, ∑ a ∈ range (nr c), mid c a * ‖x c a‖ ^ 2 := by
  have : ∑ c ∈ range NM, ∑ a ∈ range (nr c), ∑ l ∈ range M, kron (ml l) c * (kron (la l) a * ‖x c a‖ ^ 2) = ∑ l ∈ range M, ‖u l‖ ^ 2 := by
    refine (rcongr fun _ _ => sum_comm).trans (sum_comm.trans (rcongr fun l hl => ?_))
    --> l : ℕ;  hl : l < M
    --> ⊢ ∑ x_1 ∈ range NM, ∑ x_2 ∈ range (nr x_1), kron (ml l) x_1 * (kron (la l) x_2 * ‖x x_1 x_2‖ ^ 2) = ‖u l‖ ^ 2
    simp only [← mul_sum]; /-> ⊢ ∑ x_1 ∈ range NM, kron (ml l) x_1 * ∑ i ∈ range (nr x_1), kron (la l) i * ‖x x_1 i‖ ^ 2 = ‖u l‖ ^ 2 -/ rw [kron_sum ((f6 F).1 l hl).1, kron_sum ((f6 F).1 l hl).2.1, hu]
  simp only [mid, sub_mul, sum_sub_distrib, sum_mul, mul_assoc, this, one_mul]; /-> ⊢ … = ∑ l ∈ range M, ‖u l‖ ^ 2 + (∑ x_1 ∈ range NM, ∑ x_2 ∈ range (nr x_1), ‖x x_1 x_2‖ ^ 2 - ∑ l ∈ range M, ‖u l‖ ^ 2) -/ ring

lemma mid_pos : 0 ≤ ∑ c ∈ range NM, ∑ a ∈ range (nr c), mid c a * ‖x c a‖ ^ 2 :=
  rpos fun c hc => rpos fun a ha => mul_nonneg (f7 F c hc a ha).1 (sq_nonneg _)

/-- The whole certificate. Here `q` is the one-body energy less `Etot`. -/
theorem certificate (hu : ∀ l, u l = x (ml l) (la l)) {q : ℝ} (hX : ∑ c ∈ range NM, ∑ a ∈ range (nr c), ‖x c a‖ ^ 2 ≤ 1)
    (hq : ∑ c ∈ range NM, QF (nr c) (Hx c) (x c) + d0 * (1 - ∑ c ∈ range NM, ∑ a ∈ range (nr c), ‖x c a‖ ^ 2) ≤ q) :
    ∃ χ0 χ1, ∑ p ∈ range NO, kc p * ‖quadric u p‖ ^ 2 - shift - kap * ∑ j ∈ range NO, ‖u j‖ ^ 2 ≤
      q + gt 0 * sideForm 0 u x χ0 + gt 1 * sideForm 1 u x χ1 -
      (gt 0 + gt 1) / 2 * Quad 0 u (fun j k i l => ∑ q ∈ range NQ, wq q * (ev j q * ev k q) * (ev i q * ev l q)) := by
  obtain ⟨-, -, -, w0, w1, k0, s0, -, -⟩ := f2 F
  --> w0 : 0 < wt 0;  w1 : 0 < wt 1;  k0 : 0 ≤ kap;  s0 : 0 ≤ shift
  have A0 := side_alg F (u := u) (x := x) (t := 0) (by omega) w0
  --> A0 : ((2 * Cub 0 u x fun x => CB 0) - 2 * Cub 0 u x fun c i j k a => mid c a * Sh 0 i j k a) - Quad 0 u (loss 0) ≤ (gt 0 * sideForm 0 u x fun b p => ls 0 u b fun j k => chi 0 j k p) + wt 0 * budget u x
  have A1 := side_alg F (u := u) (x := x) (t := 1) (by omega) w1
  --> A1 : ((2 * Cub 1 u x fun x => CB 1) - 2 * Cub 1 u x fun c i j k a => mid c a * Sh 1 i j k a) - Quad 1 u (loss 1) ≤ (gt 1 * sideForm 1 u x fun b p => ls 1 u b fun j k => chi 1 j k p) + wt 1 * budget u x
  refine ⟨fun b p => ls 0 u b fun j k => chi 0 j k p, fun b p => ls 1 u b fun j k => chi 1 j k p, ?_⟩
  --> ⊢ … ≤ ((q + gt 0 * sideForm 0 u x fun b p => ls 0 u b fun j k => chi 0 j k p) + gt 1 * sideForm 1 u x fun b p => ls 1 u b fun j k => chi 1 j k p) - …
  have C := cubic_eq F hu
  --> C : (((∑ i ∈ range M, ‖u i‖ ^ 2) * ∑ l ∈ range M, ∑ b ∈ range (nr (ml l)), Lin l b * rr (u l) (x (ml l) b) + Cub 0 u x fun x => CB 0) + Cub 1 u x fun x => CB 1) = ((Cub 0 u x fun c i j k a => mid c a * Sh 0 i j k a) + Cub 1 u x fun c i j k a => mid c a * Sh 1 i j k a) + Quad 0 u fun j k i l => Tc i j k (la l)
  have Q := quartic_pos F (u := u)
  --> Q : ((gt 0 + gt 1) / 2 * Quad 0 u fun j k i l => ∑ q ∈ range NQ, wq q * (ev j q * ev k q) * (ev i q * ev l q)) + Quad 0 u (loss 0) + Quad 1 u (loss 1) + ∑ p ∈ range NO, kc p * ‖quadric u p‖ ^ 2 ≤ (2 * Quad 0 u fun j k i l => Tc i j k (la l)) + (shift * ∑ j ∈ range M, ‖u j‖ ^ 2 + kap * ∑ j ∈ range NO, ‖u j‖ ^ 2) * ∑ j ∈ range M, ‖u j‖ ^ 2
  have hl (l) (h : l < M) : ml l < NM ∧ la l < nr (ml l) := ⟨((f6 F).1 l h).1, ((f6 F).1 l h).2.1⟩
  have P1 := rpos fun c hc => QF_psd (f9 F c hc) (x c)
  --> P1 : 0 ≤ ∑ i ∈ range NM, QF (nr i) (fun a b => Hx i a b - ∑ l ∈ range M, kron (ml l) i * (kron (la l) a * (kl l * kron (la l) b))) (x i)
  have P2 := rpos fun c hc => QF_psd (f10 F c hc) (x c)
  --> P2 : 0 ≤ ∑ i ∈ range NM, QF (nr i) (fun a b => Hx i a b - mid i a * dd i a * kron a b - ∑ l ∈ range M, kron (ml l) i * (kron (la l) a * (2 * Lin l b))) (x i)
  simp only [QF_sub, sum_sub_distrib, QF_diag] at P1 P2
  --> P1 : 0 ≤ ∑ x_1 ∈ range NM, QF (nr x_1) (Hx x_1) (x x_1) - ∑ x_1 ∈ range NM, QF (nr x_1) (fun i j => ∑ l ∈ range M, kron (ml l) x_1 * (kron (la l) i * (kl l * kron (la l) j))) (x x_1)
  --> P2 : 0 ≤ ∑ x_1 ∈ range NM, QF (nr x_1) (Hx x_1) (x x_1) - ∑ x_1 ∈ range NM, ∑ i ∈ range (nr x_1), mid x_1 i * dd x_1 i * ‖x x_1 i‖ ^ 2 - ∑ x_1 ∈ range NM, QF (nr x_1) (fun i j => ∑ l ∈ range M, kron (ml l) x_1 * (kron (la l) i * (2 * Lin l j))) (x x_1)
  rw [QF_low (fun l b => kl l * kron (la l) b) hl, rcongr (n := M) (g := fun l => kl l * ‖u l‖ ^ 2) fun l h => by
    --> P1 : 0 ≤ … - ∑ l ∈ range M, ∑ b ∈ range (nr (ml l)), kl l * kron (la l) b * rr (x (ml l) (la l)) (x (ml l) b)
    --> l : ℕ;  h : l < M
    --> ⊢ ∑ b ∈ range (nr (ml l)), kl l * kron (la l) b * rr (x (ml l) (la l)) (x (ml l) b) = kl l * ‖u l‖ ^ 2
    simp only [mul_assoc, ← mul_sum]; rw [kron_sum (hl l h).2, rr_self, hu]] at P1
  --> P1 : 0 ≤ ∑ x_1 ∈ range NM, QF (nr x_1) (Hx x_1) (x x_1) - ∑ i ∈ range M, kl i * ‖u i‖ ^ 2
  rw [QF_low (fun l b => 2 * Lin l b) hl] at P2
  --> P2 : 0 ≤ … - ∑ l ∈ range M, ∑ b ∈ range (nr (ml l)), 2 * Lin l b * rr (x (ml l) (la l)) (x (ml l) b)
  simp only [mul_assoc (2 : ℝ), ← mul_sum, ← hu] at P2
  --> P2 : 0 ≤ … - 2 * ∑ i ∈ range M, ∑ i_1 ∈ range (nr (ml i)), Lin i i_1 * rr (u i) (x (ml i) i_1)
  have B : budget u x = (∑ l ∈ range M, ‖u l‖ ^ 2) * (∑ c ∈ range NM, ∑ a ∈ range (nr c), mid c a * dd c a * ‖x c a‖ ^ 2) +
      (∑ l ∈ range M, kl l * ‖u l‖ ^ 2) * ∑ c ∈ range NM, ∑ a ∈ range (nr c), mid c a * ‖x c a‖ ^ 2 := by
    rw [sum_mul, sum_mul]; simp only [mul_sum, ← sum_add_distrib]
    --> ⊢ budget u x = ∑ x_1 ∈ range M, ∑ x_2 ∈ range NM, ∑ x_3 ∈ range (nr x_2), (‖u x_1‖ ^ 2 * (mid x_2 x_3 * dd x_2 x_3 * ‖x x_2 x_3‖ ^ 2) + kl x_1 * ‖u x_1‖ ^ 2 * (mid x_2 x_3 * ‖x x_2 x_3‖ ^ 2))
    exact rcongr fun _ _ => rcongr fun _ _ => rcongr fun _ _ => by ring
  have K := rpos fun l h => mul_nonneg ((f6 F).1 l h).2.2.2 (sq_nonneg ‖u l‖)
  --> K : 0 ≤ ∑ i ∈ range M, (d0 + kl i) * ‖u i‖ ^ 2
  simp only [add_mul, sum_add_distrib, ← mul_sum] at K
  --> K : 0 ≤ d0 * ∑ i ∈ range M, ‖u i‖ ^ 2 + ∑ x ∈ range M, kl x * ‖u x‖ ^ 2
  have Y := mid_pos F (x := x)
  --> Y : 0 ≤ ∑ c ∈ range NM, ∑ a ∈ range (nr c), mid c a * ‖x c a‖ ^ 2
  rw [norm_split F hu] at hX hq
  --> hX : ∑ l ∈ range M, ‖u l‖ ^ 2 + ∑ c ∈ range NM, ∑ a ∈ range (nr c), mid c a * ‖x c a‖ ^ 2 ≤ 1
  --> hq : … + d0 * (1 - (∑ l ∈ range M, ‖u l‖ ^ 2 + ∑ c ∈ range NM, ∑ a ∈ range (nr c), mid c a * ‖x c a‖ ^ 2)) ≤ q
  have n0 : 0 ≤ ∑ l ∈ range M, ‖u l‖ ^ 2 := by positivity
  have n1 : 0 ≤ ∑ l ∈ range NO, ‖u l‖ ^ 2 := by positivity
  rw [show wt 1 = 1 - wt 0 by simp [wt]] at A1
  --> A1 : … ≤ … + (1 - wt 0) * budget u x
  generalize ∑ l ∈ range M, ‖u l‖ ^ 2 = n at *
  --> n : ℝ;  hX : n + ∑ c ∈ range NM, ∑ a ∈ range (nr c), mid c a * ‖x c a‖ ^ 2 ≤ 1
  --> hq : … + d0 * (1 - (n + …)) ≤ q
  --> C : ((n * … + Cub 0 u x fun x => CB 0) + Cub 1 u x fun x => CB 1) = …
  --> Q : … ≤ … + (shift * n + kap * ∑ j ∈ range NO, ‖u j‖ ^ 2) * n;  B : budget u x = n * … + …
  --> K : 0 ≤ d0 * n + ∑ x ∈ range M, kl x * ‖u x‖ ^ 2;  n0 : 0 ≤ n
  have s : 0 ≤ 1 - n := by linarith
  have f := sub_nonneg.2 hX
  --> f : 0 ≤ 1 - (n + ∑ c ∈ range NM, ∑ a ∈ range (nr c), mid c a * ‖x c a‖ ^ 2)
  linarith [mul_nonneg n0 P2, mul_nonneg s P1, mul_nonneg f K, mul_nonneg (mul_nonneg f s) (f6 F).2,
    mul_nonneg (mul_nonneg k0 n1) s, mul_nonneg (mul_nonneg s0 n0) s, mul_nonneg s0 s]

end GP
end

/-! # From the numerical facts to a bound for every state -/
noncomputable section
namespace GP
open MeasureTheory Complex ComplexConjugate Finset Numerics

def mi (c : ℕ) : ℤ := (c : ℤ) - M0
lemma mi_abs (c : ℕ) : (mi c).natAbs = am c := by unfold mi am; /-> ⊢ (↑c - ↑M0).natAbs = c - M0 + (M0 - c) -/ omega
lemma bq_eq (m n : ℕ) : bq m n = bb m n := rfl

lemma lagt_eq (h m q n : ℕ) : lagt h m q n = lag m n (xq h q) := by
  induction n using Nat.strong_induction_on with
  | _ n ih =>
    --> ih : ∀ m_1 < n, lagt h m q m_1 = lag m m_1 (xq h q)
    rw [lagt]
    --> ⊢ (if n = 0 then 1 / √↑m.factorial else ((xq h q - ↑(2 * (n - 1) + m + 1)) * lagt h m q (n - 1) - bq m (n - 1) * lagt h m q (n - 1 - 1)) / bq m n) = lag m n (xq h q)
    cases n with
    --> ih : ∀ m_1 < 0, lagt h m q m_1 = lag m m_1 (xq h q)
    --> ⊢ (if 0 = 0 then 1 / √↑m.factorial else ((xq h q - ↑(2 * (0 - 1) + m + 1)) * lagt h m q (0 - 1) - bq m (0 - 1) * lagt h m q (0 - 1 - 1)) / bq m 0) = lag m 0 (xq h q)
    | zero => simp [lag, kk, lagP]
    | succ n =>
      --> ih : ∀ m_1 < n + 1, lagt h m q m_1 = lag m m_1 (xq h q)
      --> ⊢ (if n + 1 = 0 then 1 / √↑m.factorial else ((xq h q - ↑(2 * (n + 1 - 1) + m + 1)) * lagt h m q (n + 1 - 1) - bq m (n + 1 - 1) * lagt h m q (n + 1 - 1 - 1)) / bq m (n + 1)) = lag m (n + 1) (xq h q)
      rw [if_neg (by omega), Nat.add_sub_cancel, ih n (by omega), ih (n - 1) (by omega), bq_eq, bq_eq, div_eq_iff (bb_pos _ _).ne']
      --> ⊢ (xq h q - ↑(2 * n + m + 1)) * lag m n (xq h q) - bb m n * lag m (n - 1) (xq h q) = lag m (n + 1) (xq h q) * bb m (n + 1)
      push_cast; /-> ⊢ (xq h q - (2 * ↑n + ↑m + 1)) * lag m n (xq h q) - bb m n * lag m (n - 1) (xq h q) = … -/ linear_combination lag_rec m n (xq h q)

lemma hv_eq (h c q n : ℕ) : hfun (fr h) (mi c) n (rq q) = hv h (am c) q n := by
  simp only [hfun, Zm_real, mi_abs, hv, fine_eq, pref, lagt_eq, hrad, xq, norm_real, Real.norm_eq_abs, sq_abs]
  --> ⊢ ↑(rq q) ^ am c * ↑(√(fr h ^ (am c + 1) / Real.pi) * lag (am c) n (fr h * rq q ^ 2) * Real.exp (-(fr h / 2) * rq q ^ 2)) = ↑(rq q ^ am c * √(fr h ^ (am c + 1) / Real.pi) * Real.exp (-(fr h / 2) * rq q ^ 2) * lag (am c) n (fr h * rq q ^ 2))
  push_cast; /-> ⊢ ↑(rq q) ^ am c * (↑√(fr h ^ (am c + 1) / Real.pi) * ↑(lag (am c) n (fr h * rq q ^ 2)) * cexp (-(↑(fr h) / 2) * ↑(rq q) ^ 2)) = ↑(rq q) ^ am c * ↑√(fr h ^ (am c + 1) / Real.pi) * cexp (-(↑(fr h) / 2) * ↑(rq q) ^ 2) * ↑(lag (am c) n (fr h * rq q ^ 2)) -/ ring

lemma rho_sum (s : Finset ℕ) (c : ℕ → ℂ) (a : ℕ → V) (b : V) : rho (∑ i ∈ s, c i • a i) b = ∑ i ∈ s, conj (c i) • rho (a i) b := by
  simp only [← rho_smul_left]; /-> ⊢ rho (∑ i ∈ s, c i • a i) b = ∑ x ∈ s, rho (c x • a x) b -/ exact map_sum (AddMonoidHom.mk' (rho · b) fun _ _ => rho_add_left ..) _ _
lemma rho_sum' (s : Finset ℕ) (c : ℕ → ℂ) (a : ℕ → V) (b : V) : rho b (∑ i ∈ s, c i • a i) = ∑ i ∈ s, c i • rho b (a i) := by
  simp only [← rho_smul_right]; /-> ⊢ rho b (∑ i ∈ s, c i • a i) = ∑ x ∈ s, rho b (c x • a x) -/ exact map_sum (AddMonoidHom.mk' (rho b) fun _ _ => rho_add_right ..) _ _

lemma rho_norm2 (a b : V) : ‖rho a b‖ ^ 2 = ∫ z, ‖a.1 z‖ ^ 2 * ‖b.1 z‖ ^ 2 := by
  rw [rho, T_norm (srho a b)]; /-> ⊢ ∫ (z : ℂ), ‖(starRingEnd ℂ) (↑a z) * ↑b z‖ ^ 2 = ∫ (z : ℂ), ‖↑a z‖ ^ 2 * ‖↑b z‖ ^ 2 -/ simp [mul_pow]

lemma dual_le {E} [NormedAddCommGroup E] [InnerProductSpace ℂ E] (a b : E) : 2 * (inner ℂ a b).re - ‖a‖ ^ 2 ≤ ‖b‖ ^ 2 := by
  have := (sq_nonneg _).trans_eq (norm_sub_sq (𝕜 := ℂ) a b); rw [RCLike.re_to_complex] at this; /-> this : 0 ≤ ‖a‖ ^ 2 - 2 * (inner ℂ a b).re + ‖b‖ ^ 2 -/ linarith
lemma norm_re {E} [NormedAddCommGroup E] [InnerProductSpace ℂ E] (a : E) : ‖a‖ ^ 2 = (inner ℂ a a).re :=
  (inner_self_eq_norm_sq (𝕜 := ℂ) a).symm

lemma rho_convex (a b : V) : 2 * ‖rho a b‖ ^ 2 - ‖rho a a‖ ^ 2 ≤ ‖rho b b‖ ^ 2 := by
  convert dual_le (rho a a) (rho b b) using 3
  --> ⊢ ‖rho a b‖ ^ 2 = (inner ℂ (rho a a) (rho b b)).re
  rw [rho_norm2, rho, rho, T_inner (srho _ _) (srho _ _)]
  --> ⊢ ∫ (z : ℂ), ‖↑a z‖ ^ 2 * ‖↑b z‖ ^ 2 = (∫ (z : ℂ), (starRingEnd ℂ) ((starRingEnd ℂ) (↑a z) * ↑a z) * ((starRingEnd ℂ) (↑b z) * ↑b z)).re
  simp only [conj_mul', ← ofReal_pow, conj_ofReal, ← ofReal_mul, integral_complex_ofReal, ofReal_re]

lemma sum_pairs {A} [AddCommMonoid A] (N : ℕ → ℕ) (f : ℤ × ℕ → A) :
    ∑ a ∈ ((range NM).sigma fun c => range (N c)).image (fun p => (mi p.1, p.2)), f a = ∑ c ∈ range NM, ∑ n ∈ range (N c), f (mi c, n) := by
  rw [sum_image, sum_sigma]
  --> ⊢ Set.InjOn (fun p => (mi p.fst, p.snd)) ↑((range NM).sigma fun c => range (N c))
  rintro ⟨a, b⟩ - ⟨c, d⟩ - h; /-> a b c d : ℕ;  h : (fun p => (mi p.fst, p.snd)) ⟨a, b⟩ = (fun p => (mi p.fst, p.snd)) ⟨c, d⟩  ⊢ ⟨a, b⟩ = ⟨c, d⟩ -/ simpa [mi] using h

variable (F : Facts)
include F

lemma w_pos : 0 < w := (f1 F).1
lemma w2_pos : 0 < w / 2 := half_pos (f1 F).1

lemma rule : Rule NQ node Wq := by
  have key (j : ℕ) : ∀ k, j + k < NQ → ∑ q ∈ range NQ, Wq q * Nw k q * node q ^ j = Mo k j := by
    induction j with
    | zero =>
      --> ⊢ ∀ (k : ℕ), 0 + k < NQ → ∑ q ∈ range NQ, Wq q * Nw k q * node q ^ 0 = Mo k 0
      intro k hk
      --> k : ℕ;  hk : 0 + k < NQ
      obtain ⟨q, hq, rfl⟩ : ∃ q, q < NQ ∧ k = NQ - (q + 1) := ⟨NQ - (k + 1), by omega, by omega⟩
      --> ⊢ ∑ q_1 ∈ range NQ, Wq q_1 * Nw (NQ - (q + 1)) q_1 * node q_1 ^ 0 = Mo (NQ - (q + 1)) 0
      rw [← sum_subset (range_subset_range.2 (show q + 1 ≤ NQ from hq)), sum_range_succ]
      --> ⊢ ∑ x ∈ range q, Wq x * Nw (NQ - (q + 1)) x * node x ^ 0 + Wq q * Nw (NQ - (q + 1)) q * node q ^ 0 = Mo (NQ - (q + 1)) 0
      · have := (f4 F q hq).2
        --> this : NwT (NQ - (q + 1)) q ≠ 0
        rw [Wq.eq_1 q]; simp only [NwT, pow_zero, mul_one] at this ⊢
        --> this : Nw (NQ - (q + 1)) q ≠ 0
        --> ⊢ ∑ x ∈ range q, Wq x * Nw (NQ - (q + 1)) x + (Mo (NQ - (q + 1)) 0 - ∑ x ∈ range q, Wq x * Nw (NQ - (q + 1)) x) / Nw (NQ - (q + 1)) q * Nw (NQ - (q + 1)) q = Mo (NQ - (q + 1)) 0
        rw [div_mul_cancel₀ _ this]; /-> ⊢ … + … = Mo (NQ - (q + 1)) 0 -/ ring
      --> ⊢ ∀ x ∈ range NQ, x ∉ range (q + 1) → Wq x * Nw (NQ - (q + 1)) x * node x ^ 0 = 0
      · intro p h1 h2
        --> p : ℕ;  h1 : p ∈ range NQ;  h2 : p ∉ range (q + 1)  ⊢ Wq p * Nw (NQ - (q + 1)) p * node p ^ 0 = 0
        rw [mem_range] at h1 h2
        --> h1 : p < NQ;  h2 : ¬p < q + 1
        rw [Nw, prod_eq_zero (i := NQ - (p + 1)) (mem_range.2 (by omega))]; /-> ⊢ Wq p * 0 * node p ^ 0 = 0 -/ simp
        --> ⊢ node p - node (NQ - (NQ - (p + 1) + 1)) = 0
        rw [show NQ - (NQ - (p + 1) + 1) = p by omega, sub_self]
    | succ j ih =>
      --> ih : ∀ (k : ℕ), j + k < NQ → ∑ q ∈ range NQ, Wq q * Nw k q * node q ^ j = Mo k j
      --> ⊢ ∀ (k : ℕ), j + 1 + k < NQ → ∑ q ∈ range NQ, Wq q * Nw k q * node q ^ (j + 1) = Mo k (j + 1)
      intro k hk
      --> k : ℕ;  hk : j + 1 + k < NQ
      have a := ih (k + 1) (by omega)
      --> a : ∑ q ∈ range NQ, Wq q * Nw (k + 1) q * node q ^ j = Mo (k + 1) j
      rw [Mo, if_neg (by omega), if_pos (by omega), Nat.add_sub_cancel, ← ih k (by omega), eq_sub_iff_add_eq, mul_sum, ← sum_add_distrib] at a
      --> a : ∑ x ∈ range NQ, (Wq x * Nw (k + 1) x * node x ^ j + node (NQ - (k + 1)) * (Wq x * Nw k x * node x ^ j)) = Mo k (j + 1)
      rw [← a]; /-> ⊢ … = ∑ x ∈ range NQ, (Wq x * Nw (k + 1) x * node x ^ j + node (NQ - (k + 1)) * (Wq x * Nw k x * node x ^ j)) -/ exact rcongr fun q _ => by simp only [Nw, prod_range_succ]; /-> q : ℕ;  x✝ : q < NQ  ⊢ (Wq q * ∏ j ∈ range k, (node q - node (NQ - (j + 1)))) * node q ^ (j + 1) = Wq q * ((∏ j ∈ range k, (node q - node (NQ - (j + 1)))) * (node q - node (NQ - (k + 1)))) * node q ^ j + node (NQ - (k + 1)) * ((Wq q * ∏ j ∈ range k, (node q - node (NQ - (j + 1)))) * node q ^ j) -/ ring
  refine ⟨fun q h => (f4 F q h).1, fun k h => ?_⟩
  --> k : ℕ;  h : k < NQ  ⊢ ∑ q ∈ range NQ, Wq q * node q ^ k = ↑k.factorial
  have := key k 0 h
  --> this : ∑ q ∈ range NQ, Wq q * Nw 0 q * node q ^ k = Mo 0 k
  rw [Mo] at this; /-> this : … = if 0 = 0 then ↑k.factorial else if k + 0 < NQ then Mo (0 - 1) (k + 1) - node (NQ - 0) * Mo (0 - 1) k else 0 -/ simpa [Nw] using this

lemma quad {d f} (h : Md 0 d w f) (hd : d < 2 * NQ) : ∫ z, f z = ∑ q ∈ range NQ, wq q * f (rq q) := by
  simp only [wq, fine_eq]; /-> ⊢ ∫ (z : ℂ), f z = ∑ x ∈ range NQ, ↑(Wq x * Real.exp (node x) * Real.pi / w) * f ↑(rq x) -/ exact h.quad (rule F) (w_pos F) hd

/-- An auxiliary field of angular momentum `c - M0` and degree `d`, with values `v` at the nodes. -/
def Aux (c d : ℕ) (e : V) (v : ℕ → ℝ) : Prop := Md (mi c) d (w / 2 / 2) e.1 ∧ ∀ q, e.1 (rq q) = v q

def fe (c : ℕ) (a : ℕ → ℝ) : V := comb (w2_pos F) (mi c) (ne c) a
def cf (c n : ℕ) : V →ₗ[ℂ] ℂ := coef (w_pos F) (mi c) n

lemma fe_aux {c} (h : am c ≤ LV) (a) : Aux c LV (fe F c a) fun q => ∑ n ∈ range (ne c), a n * hv 1 (am c) q n := by
  constructor
  --> ⊢ Md (mi c) LV (w / 2 / 2) ↑(fe F c a)
  · rw [fe, funext (comb_apply _ _ _ _)]
    --> ⊢ Md (mi c) LV (w / 2 / 2) fun x => ∑ n ∈ range (ne c), ↑(a n) * hfun (w / 2) (mi c) n x
    exact Md.sum _ _ (by rwa [mi_abs]) fun n hn => (hfun_md _ _ _).mono (by rw [mi_abs]; unfold ne at hn; /-> n : ℕ;  hn : n < (LV - am c) / 2 + 1  ⊢ 2 * n + am c ≤ LV -/ omega)
  --> ⊢ ∀ (q : ℕ), ↑(fe F c a) ↑(rq q) = ↑((fun q => ∑ n ∈ range (ne c), a n * hv 1 (am c) q n) q)
  · intro q; rw [fe, comb_apply]; push_cast; simp only [← hv_eq]; /-> q : ℕ  ⊢ ∑ n ∈ range (ne c), ↑(a n) * hfun (w / 2) (mi c) n ↑(rq q) = ∑ x ∈ range (ne c), ↑(a x) * hfun (fr 1) (mi c) x ↑(rq q) -/ rfl

lemma pairing {c1 c2 c d1 d2 e1 e2 v1 v2} (h1 : Aux c1 d1 e1 v1) (h2 : Aux c2 d2 e2 v2) (hc : c + M0 = c1 + c2)
    (hd : d1 + d2 < 2 * nr c + am c) (hq : d1 + d2 + 2 * nr c + am c < 2 * NQ + 2) (ψ : V) :
    inner ℂ (J e2) (rho e1 ψ) = ∑ n ∈ range (nr c), (∑ q ∈ range NQ, wq q * (v1 q * v2 q) * hv 0 (am c) q n : ℝ) * cf F c n ψ := by
  have m : Md (mi c) (d1 + d2) (w / 2) _ := h1.1.mul h2.1 (by unfold mi; omega) (by ring)
  --> m : Md (mi c) (d1 + d2) (w / 2) fun z => ↑e1 z * ↑e2 z
  refine (T_inner (s2 _) (srho _ _)).trans (Eq.trans ?_ ((m.pair (w_pos F) (N := nr c) (by rwa [mi_abs]) ψ).trans (rcongr fun n hn => ?_)))
  --> ⊢ ∫ (z : ℂ), (starRingEnd ℂ) (↑e2 z) * ((starRingEnd ℂ) (↑e1 z) * ↑ψ z) = ∫ (z : ℂ), (starRingEnd ℂ) (↑e1 z * ↑e2 z) * ↑ψ z
  · congr 1; ext z; simp; /-> z : ℂ  ⊢ … = (starRingEnd ℂ) (↑e1 z) * (starRingEnd ℂ) (↑e2 z) * ↑ψ z -/ ring
  --> n : ℕ;  hn : n < nr c
  --> ⊢ (∫ (z : ℂ), (starRingEnd ℂ) (↑e1 z * ↑e2 z) * hfun w (mi c) n z) * (coef ⋯ (mi c) n) ψ = …
  rw [quad F (m.cj.mul (hfun_md w (mi c) n) (by simp) (by ring)) (by rw [mi_abs]; /-> ⊢ d1 + d2 + (2 * n + am c) < 2 * NQ -/ omega)]
  --> ⊢ (∑ q ∈ range NQ, ↑(wq q) * ((starRingEnd ℂ) (↑e1 ↑(rq q) * ↑e2 ↑(rq q)) * hfun w (mi c) n ↑(rq q))) * (coef ⋯ (mi c) n) ψ = …
  congr 1; push_cast
  --> ⊢ ∑ q ∈ range NQ, … = ∑ x ∈ range NQ, ↑(wq x) * (↑(v1 x) * ↑(v2 x)) * ↑(hv 0 (am c) x n)
  refine rcongr fun q _ => ?_
  --> q : ℕ;  x✝ : q < NQ  ⊢ … = ↑(wq q) * (↑(v1 q) * ↑(v2 q)) * ↑(hv 0 (am c) q n)
  rw [h1.2, h2.2, ← hv_eq]; simp [fr]; /-> ⊢ ↑(wq q) * (↑(v1 q) * ↑(v2 q) * hfun w (mi c) n ↑(rq q)) = ↑(wq q) * (↑(v1 q) * ↑(v2 q)) * hfun w (mi c) n ↑(rq q) -/ ring

lemma four {c1 c2 c3 c4 e1 e2 e3 e4 v1 v2 v3 v4} (h1 : Aux c1 LV e1 v1) (h2 : Aux c2 LV e2 v2) (h3 : Aux c3 LV e3 v3) (h4 : Aux c4 LV e4 v4) :
    inner ℂ (rho e1 e2) (rho e3 e4) = (if c1 + c4 = c2 + c3 then ∑ q ∈ range NQ, wq q * (v1 q * v2 q) * (v3 q * v4 q) else 0 : ℝ) := by
  have m := (h1.1.cj.mul h2.1 rfl rfl).cj.mul (s'' := w) (h3.1.cj.mul h4.1 rfl rfl) rfl (by ring)
  --> m : Md (-(-mi c1 + mi c2) + (-mi c3 + mi c4)) (LV + LV + (LV + LV)) w fun z => (starRingEnd ℂ) ((starRingEnd ℂ) (↑e1 z) * ↑e2 z) * ((starRingEnd ℂ) (↑e3 z) * ↑e4 z)
  rw [rho, rho, T_inner (srho _ _) (srho _ _)]
  --> ⊢ ∫ (z : ℂ), (starRingEnd ℂ) ((starRingEnd ℂ) (↑e1 z) * ↑e2 z) * ((starRingEnd ℂ) (↑e3 z) * ↑e4 z) = …
  split_ifs with h
  --> h : c1 + c4 = c2 + c3  ⊢ … = ↑(∑ q ∈ range NQ, …)
  · rw [show -(-mi c1 + mi c2) + (-mi c3 + mi c4) = 0 by unfold mi; omega] at m
    --> m : Md 0 (LV + LV + (LV + LV)) w …
    rw [quad F m (by have := (f2 F).2.2.2.2.2.2.2.1; /-> this : 2 * LV < NQ  ⊢ LV + LV + (LV + LV) < 2 * NQ -/ omega)]
    --> ⊢ ∑ q ∈ range NQ, ↑(wq q) * ((starRingEnd ℂ) ((starRingEnd ℂ) (↑e1 ↑(rq q)) * ↑e2 ↑(rq q)) * ((starRingEnd ℂ) (↑e3 ↑(rq q)) * ↑e4 ↑(rq q))) = …
    simp [h1.2, h2.2, h3.2, h4.2, mul_assoc]
  --> h : ¬c1 + c4 = c2 + c3
  --> ⊢ ∫ (z : ℂ), (starRingEnd ℂ) ((starRingEnd ℂ) (↑e1 z) * ↑e2 z) * ((starRingEnd ℂ) (↑e3 z) * ↑e4 z) = ↑0
  · exact m.int_zero (by unfold mi; /-> ⊢ -(-(↑c1 - ↑M0) + (↑c2 - ↑M0)) + (-(↑c3 - ↑M0) + (↑c4 - ↑M0)) ≠ 0 -/ omega)

def beta : ℝ := √(1 - Om ^ 2)
lemma beta_sq : Om ^ 2 + beta ^ 2 = 1 := by rw [beta, Real.sq_sqrt (sub_nonneg.2 (f1 F).2.2.2.1)]; /-> ⊢ Om ^ 2 + (1 - Om ^ 2) = 1 -/ ring

omit F in
lemma Jm_symm (c n k : ℕ) : Jm c n k = Jm c k n := by
  have a (n k) : bb (am c) n * kron (n - 1) k = bb (am c) (k + 1) * kron (k + 1) n := by
    cases n <;> simp [kron]; /-> ⊢ (if n✝ = k then bb (am c) (n✝ + 1) else 0) = if k = n✝ then bb (am c) (k + 1) else 0 -/ grind
  have b (f : ℕ → ℝ) : f n * kron n k = f k * kron k n := by unfold kron; /-> ⊢ (f n * if n = k then 1 else 0) = f k * if k = n then 1 else 0 -/ grind
  simp only [Jm, bq_eq, a, b (lev c), b fun n => w * lev c n - Om * (c - M0)]; /-> ⊢ (w * lev c k - Om * (↑c - ↑M0)) * kron k n + (1 - w ^ 2) / (2 * w) * (bb (am c) (n + 1) * kron (n + 1) k + lev c k * kron k n + bb (am c) (k + 1) * kron (k + 1) n) = (w * lev c k - Om * (↑c - ↑M0)) * kron k n + (1 - w ^ 2) / (2 * w) * (bb (am c) (k + 1) * kron (k + 1) n + lev c k * kron k n + bb (am c) (n + 1) * kron (n + 1) k) -/ ring

lemma kinetic (ψ : V) : ∑ c ∈ range NM, (QF (nr c) (Jm c) (cf F c · ψ) - gam c * ‖cf F c (nr c - 1) ψ‖ ^ 2 -
    (Etot + d0) * ∑ n ∈ range (nr c), ‖cf F c n ψ‖ ^ 2) + (Etot + d0) * ‖J ψ‖ ^ 2 ≤ ‖Hm Om beta ψ‖ ^ 2 / 2 := by
  obtain ⟨hw, t0, t1, -, t2, t3⟩ := f1 F
  --> hw : 0 < w;  t0 : 0 ≤ theta;  t1 : theta < 1;  t2 : Om ^ 2 ≤ (1 - theta) * (1 - theta * w ^ 2)
  --> t3 : Etot + d0 ≤ theta * w * (↑M0 + 1)
  obtain ⟨z, hz⟩ : ∃ z : ℕ → ℕ → ℂ, ∀ c n, z c n = cf F c n ψ - zeta c n * cf F c (nr c - 1) ψ := ⟨_, fun _ _ => rfl⟩
  obtain ⟨Z, hZ⟩ : ∃ Z : V, Z = ∑ c ∈ range NM, ∑ n ∈ range (nr c), z c n • herm hw (mi c) n := ⟨_, rfl⟩
  have cZ {c n} (hc : c < NM) (hn : n < nr c) : cf F c n Z = z c n := by
    simp [hZ, cf, coef_herm, mi, ite_and, hc, hn]
  have iJ (φ : V) : (inner ℂ (J Z) (J φ)).re = ∑ c ∈ range NM, ∑ n ∈ range (nr c), rr (z c n) (cf F c n φ) := by
    simp only [hZ, map_sum, map_smul, sum_inner, inner_smul_left, coef_def, re_sum]; /-> ⊢ ∑ x ∈ range NM, ∑ i ∈ range (nr x), ((starRingEnd ℂ) (z x i) * (coef hw (mi x) i) φ).re = … -/ rfl
  have iH (φ : V) : (inner ℂ (Hm Om beta Z) (Hm Om beta φ)).re =
      2 * ∑ c ∈ range NM, ∑ n ∈ range (nr c), ∑ k ∈ range (nr c), Jm c n k * rr (z c n) (cf F c k φ) := by
    simp only [hZ, map_sum, map_smul, sum_inner, inner_smul_left, re_sum]
    --> ⊢ ∑ x ∈ range NM, ∑ i ∈ range (nr x), ((starRingEnd ℂ) (z x i) * inner ℂ ((Hm Om beta) (herm hw (mi x) i)) ((Hm Om beta) φ)).re = …
    rw [mul_sum]; refine rcongr fun c hc => ?_
    --> c : ℕ;  hc : c < NM
    --> ⊢ ∑ i ∈ range (nr c), ((starRingEnd ℂ) (z c i) * inner ℂ ((Hm Om beta) (herm hw (mi c) i)) ((Hm Om beta) φ)).re = 2 * …
    rw [mul_sum]; refine rcongr fun n hn => ?_
    --> n : ℕ;  hn : n < nr c
    --> ⊢ ((starRingEnd ℂ) (z c n) * inner ℂ ((Hm Om beta) (herm hw (mi c) n)) ((Hm Om beta) φ)).re = 2 * …
    by_cases h : n = nr c - 1
    --> h : n = nr c - 1
    · simp [h, hz, (f5 F c hc).1, rr]
    --> h : ¬n = nr c - 1
    have e (y : ℕ → ℝ) : ∑ k ∈ range (nr c), Jm c n k * y k = (w * lev c n - Om * (c - M0)) * y n +
        (1 - w ^ 2) / (2 * w) * (bq (am c) (n + 1) * y (n + 1) + lev c n * y n + bq (am c) n * y (n - 1)) := by
      simp only [Jm, add_mul, mul_assoc, sum_add_distrib, ← mul_sum]
      --> ⊢ (w * lev c n - Om * (↑c - ↑M0)) * ∑ i ∈ range (nr c), kron n i * y i + (1 - w ^ 2) / (2 * w) * (bq (am c) (n + 1) * ∑ i ∈ range (nr c), kron (n + 1) i * y i + lev c n * ∑ i ∈ range (nr c), kron n i * y i + bq (am c) n * ∑ i ∈ range (nr c), kron (n - 1) i * y i) = …
      rw [kron_sum hn, kron_sum (by omega), kron_sum (by omega)]
    rw [e, herm_weak, beta_sq F, mi_abs, show ((mi c : ℤ) : ℝ) = c - M0 by simp [mi]]
    simp only [cf, lev, bq_eq, rr]
    generalize (1 - w ^ 2) / (2 * w) = r
    --> r : ℝ  ⊢ (long)
    simp; ring
  have cmp := Hm_compare (Ω := Om) (β := beta) (w := w) t1 (by rwa [beta_sq F]) (Z - ψ)
  --> cmp : theta * ‖(Hm 0 w) (Z - ψ)‖ ^ 2 ≤ ‖(Hm Om beta) (Z - ψ)‖ ^ 2
  have tl := tail_bound hw (Z - ψ) (((range NM).sigma fun c => range (nr c)).image fun p => (mi p.1, p.2)) (L := Etot + d0) t0 (by
    --> ⊢ ∀ a ∉ image (fun p => (mi p.fst, p.snd)) ((range NM).sigma fun c => range (nr c)), Etot + d0 ≤ theta * w * (2 * ↑a.2 + ↑a.1.natAbs + 1)
    rintro ⟨m, n⟩ h
    --> m : ℤ;  n : ℕ
    --> h : (m, n) ∉ image (fun p => (mi p.fst, p.snd)) ((range NM).sigma fun c => range (nr c))
    --> ⊢ Etot + d0 ≤ theta * w * (2 * ↑(m, n).2 + ↑(m, n).1.natAbs + 1)
    have : M0 ≤ 2 * n + m.natAbs := by
      by_contra! h'
      --> h' : 2 * n + m.natAbs < M0  ⊢ False
      obtain ⟨c, rfl⟩ : ∃ c, m = mi c := ⟨(m + M0).toNat, by unfold mi; /-> ⊢ m = ↑(m + ↑M0).toNat - ↑M0 -/ omega⟩
      have hc : c < NM := by unfold mi at h'; unfold NM; /-> h' : 2 * n + (↑c - ↑M0).natAbs < M0  ⊢ c < 2 * M0 + 1 -/ omega
      have := (f3 F c hc).1
      --> this : M0 ≤ 2 * nr c + am c
      rw [mi_abs] at h'
      --> h' : 2 * n + am c < M0
      exact h (mem_image.2 ⟨⟨c, n⟩, by simp [hc]; omega, rfl⟩)
    refine t3.trans ?_; gcongr; /-> ⊢ ↑M0 ≤ 2 * ↑(m, n).2 + ↑(m, n).1.natAbs -/ exact_mod_cast this)
  --> tl : ∑ a ∈ image (fun p => (mi p.fst, p.snd)) ((range NM).sigma fun c => range (nr c)), (theta * w * (2 * ↑a.2 + ↑a.1.natAbs + 1) - (Etot + d0)) * ‖(coef hw a.1 a.2) (Z - ψ)‖ ^ 2 + (Etot + d0) * ‖J (Z - ψ)‖ ^ 2 ≤ theta * (‖(Hm 0 w) (Z - ψ)‖ ^ 2 / 2)
  rw [sum_pairs, map_sub J, norm_sub_sq (𝕜 := ℂ), norm_re (J Z), RCLike.re_to_complex, iJ, iJ] at tl
  --> tl : ∑ c ∈ range NM, ∑ n ∈ range (nr c), (theta * w * (2 * ↑(mi c, n).2 + ↑(mi c, n).1.natAbs + 1) - (Etot + d0)) * ‖(coef hw (mi c, n).1 (mi c, n).2) (Z - ψ)‖ ^ 2 + (Etot + d0) * (∑ c ∈ range NM, ∑ n ∈ range (nr c), rr (z c n) ((cf F c n) Z) - 2 * ∑ c ∈ range NM, ∑ n ∈ range (nr c), rr (z c n) ((cf F c n) ψ) + ‖J ψ‖ ^ 2) ≤ …
  rw [map_sub (Hm Om beta), norm_sub_sq (𝕜 := ℂ), norm_re (Hm Om beta Z), RCLike.re_to_complex, iH, iH] at cmp
  --> cmp : theta * ‖(Hm 0 w) (Z - ψ)‖ ^ 2 ≤ 2 * ∑ c ∈ range NM, ∑ n ∈ range (nr c), ∑ k ∈ range (nr c), Jm c n k * rr (z c n) ((cf F c k) Z) - 2 * (2 * ∑ c ∈ range NM, ∑ n ∈ range (nr c), ∑ k ∈ range (nr c), Jm c n k * rr (z c n) ((cf F c k) ψ)) + ‖(Hm Om beta) ψ‖ ^ 2
  generalize Etot + d0 = L at tl ⊢
  --> L : ℝ;  tl : ∑ c ∈ range NM, ∑ n ∈ range (nr c), (… - L) * … + L * … ≤ …
  --> ⊢ ∑ c ∈ range NM, (… - L * …) + L * ‖J ψ‖ ^ 2 ≤ ‖(Hm Om beta) ψ‖ ^ 2 / 2
  have key : ∀ c < NM, QF (nr c) (Jm c) (cf F c · ψ) - gam c * ‖cf F c (nr c - 1) ψ‖ ^ 2 - L * ∑ n ∈ range (nr c), ‖cf F c n ψ‖ ^ 2 =
      ∑ n ∈ range (nr c), (theta * w * (2 * n + (mi c).natAbs + 1) - L) * ‖coef hw (mi c) n (Z - ψ)‖ ^ 2 +
      L * (∑ n ∈ range (nr c), rr (z c n) (cf F c n Z) - 2 * ∑ n ∈ range (nr c), rr (z c n) (cf F c n ψ)) +
      (2 * ∑ n ∈ range (nr c), ∑ k ∈ range (nr c), Jm c n k * rr (z c n) (cf F c k ψ) -
        ∑ n ∈ range (nr c), ∑ k ∈ range (nr c), Jm c n k * rr (z c n) (cf F c k Z)) := by
    intro c hc
    --> c : ℕ;  hc : c < NM
    have s : ∑ n ∈ range (nr c), ∑ k ∈ range (nr c), Jm c n k * rr (z c n) (cf F c k ψ) =
        ∑ n ∈ range (nr c), ∑ k ∈ range (nr c), Jm c n k * rr (z c k) (cf F c n ψ) :=
      sum_comm.trans (rcongr fun _ _ => rcongr fun _ _ => by rw [Jm_symm])
    rw [two_mul (∑ n ∈ range (nr c), ∑ k ∈ range (nr c), _)]; nth_rw 1 [s]
    --> ⊢ … = … + (∑ n ∈ range (nr c), ∑ k ∈ range (nr c), Jm c n k * rr (z c k) ((cf F c n) ψ) + … - …)
    rw [gam, sub_mul, show ∀ a b c d : ℝ, a - (b - c) - d = (c - d) + (a - b) by intros; /-> ⊢ a✝ - (b✝ - c✝) - d✝ = c✝ - d✝ + (a✝ - b✝) -/ ring]
    --> ⊢ (∑ n ∈ range (nr c), theta * w * lev c n * zeta c n ^ 2) * ‖(cf F c (nr c - 1)) ψ‖ ^ 2 - … + ((QF (nr c) (Jm c) fun x => (cf F c x) ψ) - (∑ n ∈ range (nr c), ∑ k ∈ range (nr c), zeta c n * Jm c n k * zeta c k) * ‖(cf F c (nr c - 1)) ψ‖ ^ 2) = …
    simp only [QF, mul_sum, sum_mul, ← sum_sub_distrib]
    --> ⊢ ∑ x ∈ range (nr c), (theta * w * lev c x * zeta c x ^ 2 * ‖(cf F c (nr c - 1)) ψ‖ ^ 2 - L * ‖(cf F c x) ψ‖ ^ 2) + ∑ x ∈ range (nr c), ∑ x_1 ∈ range (nr c), (Jm c x x_1 * rr ((cf F c x) ψ) ((cf F c x_1) ψ) - zeta c x * Jm c x x_1 * zeta c x_1 * ‖(cf F c (nr c - 1)) ψ‖ ^ 2) = … + ∑ i ∈ range (nr c), L * (rr (z c i) ((cf F c i) Z) - 2 * rr (z c i) ((cf F c i) ψ)) + …
    congr 1 <;> simp only [← sum_add_distrib, ← sum_sub_distrib]
    --> ⊢ … = ∑ x ∈ range (nr c), ((theta * w * (2 * ↑x + ↑(mi c).natAbs + 1) - L) * ‖(coef hw (mi c) x) (Z - ψ)‖ ^ 2 + L * (rr (z c x) ((cf F c x) Z) - 2 * rr (z c x) ((cf F c x) ψ)))
    · refine rcongr fun n hn => ?_
      --> n : ℕ;  hn : n < nr c
      --> ⊢ theta * w * lev c n * zeta c n ^ 2 * ‖(cf F c (nr c - 1)) ψ‖ ^ 2 - L * ‖(cf F c n) ψ‖ ^ 2 = (theta * w * (2 * ↑n + ↑(mi c).natAbs + 1) - L) * ‖(coef hw (mi c) n) (Z - ψ)‖ ^ 2 + L * (rr (z c n) ((cf F c n) Z) - 2 * rr (z c n) ((cf F c n) ψ))
      rw [show coef hw (mi c) n = cf F c n from rfl, map_sub, cZ hc hn, hz, mi_abs]
      --> ⊢ … = (theta * w * (2 * ↑n + ↑(am c) + 1) - L) * ‖(cf F c n) ψ - ↑(zeta c n) * (cf F c (nr c - 1)) ψ - (cf F c n) ψ‖ ^ 2 + L * (rr ((cf F c n) ψ - ↑(zeta c n) * (cf F c (nr c - 1)) ψ) ((cf F c n) ψ - ↑(zeta c n) * (cf F c (nr c - 1)) ψ) - 2 * rr ((cf F c n) ψ - ↑(zeta c n) * (cf F c (nr c - 1)) ψ) ((cf F c n) ψ))
      simp only [nsq, rr, lev]; simp; ring
    --> ⊢ … = ∑ x ∈ range (nr c), ∑ x_1 ∈ range (nr c), (Jm c x x_1 * rr (z c x_1) ((cf F c x) ψ) + Jm c x x_1 * rr (z c x) ((cf F c x_1) ψ) - Jm c x x_1 * rr (z c x) ((cf F c x_1) Z))
    · refine rcongr fun n hn => rcongr fun k hk => ?_
      --> n : ℕ;  hn : n < nr c;  k : ℕ;  hk : k < nr c
      --> ⊢ Jm c n k * rr ((cf F c n) ψ) ((cf F c k) ψ) - zeta c n * Jm c n k * zeta c k * ‖(cf F c (nr c - 1)) ψ‖ ^ 2 = Jm c n k * rr (z c k) ((cf F c n) ψ) + Jm c n k * rr (z c n) ((cf F c k) ψ) - Jm c n k * rr (z c n) ((cf F c k) Z)
      rw [cZ hc hk, hz, hz]; simp only [nsq, rr]; simp; ring
  rw [rcongr key]
  simp only [sum_add_distrib, sum_sub_distrib, ← mul_sum] at tl ⊢
  --> tl : ∑ x ∈ range NM, ∑ x_1 ∈ range (nr x), (theta * w * (2 * ↑x_1 + ↑(mi x).natAbs + 1) - L) * ‖(coef hw (mi x) x_1) (Z - ψ)‖ ^ 2 + … ≤ …
  --> ⊢ (long)
  linarith

lemma s_aux : Aux M0 LV (fe F M0 scoef) sv := fe_aux F (by simp [am]) _

lemma one_body (ψ : V) : ∑ c ∈ range NM, QF (nr c) (Jt c) (cf F c · ψ) + (Etot + d0) * ‖J ψ‖ ^ 2 ≤
    ‖Hm Om beta ψ‖ ^ 2 / 2 + gm * ‖rho (fe F M0 scoef) ψ‖ ^ 2 := by
  have b := (herm_on (w2_pos F)).sum_inner_products_le (s := ((range NM).sigma fun c => range (ns c)).image fun p => (mi p.1, p.2))
    (rho (fe F M0 scoef) ψ)
  --> b : ∑ i ∈ image (fun p => (mi p.fst, p.snd)) ((range NM).sigma fun c => range (ns c)), ‖inner ℂ (J (herm ⋯ i.1 i.2)) (rho (fe F M0 scoef) ψ)‖ ^ 2 ≤ ‖rho (fe F M0 scoef) ψ‖ ^ 2
  rw [sum_pairs] at b
  --> b : ∑ c ∈ range NM, ∑ n ∈ range (ns c), ‖inner ℂ (J (herm ⋯ (mi c, n).1 (mi c, n).2)) (rho (fe F M0 scoef) ψ)‖ ^ 2 ≤ ‖rho (fe F M0 scoef) ψ‖ ^ 2
  refine le_trans (le_of_eq ?_) (add_le_add (kinetic F ψ) (mul_le_mul_of_nonneg_left b (f2 F).1))
  --> ⊢ … = ∑ c ∈ range NM, ((QF (nr c) (Jm c) fun x => (cf F c x) ψ) - gam c * ‖(cf F c (nr c - 1)) ψ‖ ^ 2 - (Etot + d0) * ∑ n ∈ range (nr c), ‖(cf F c n) ψ‖ ^ 2) + (Etot + d0) * ‖J ψ‖ ^ 2 + gm * ∑ c ∈ range NM, ∑ n ∈ range (ns c), ‖inner ℂ (J (herm ⋯ (mi c, n).1 (mi c, n).2)) (rho (fe F M0 scoef) ψ)‖ ^ 2
  rw [add_right_comm, mul_sum (a := gm), ← sum_add_distrib]; congr 1
  --> ⊢ … = ∑ x ∈ range NM, ((QF (nr x) (Jm x) fun x_1 => (cf F x x_1) ψ) - gam x * ‖(cf F x (nr x - 1)) ψ‖ ^ 2 - (Etot + d0) * ∑ n ∈ range (nr x), ‖(cf F x n) ψ‖ ^ 2 + gm * ∑ n ∈ range (ns x), ‖inner ℂ (J (herm ⋯ (mi x, n).1 (mi x, n).2)) (rho (fe F M0 scoef) ψ)‖ ^ 2)
  refine rcongr fun c hc => ?_
  --> c : ℕ;  hc : c < NM
  --> ⊢ (QF (nr c) (Jt c) fun x => (cf F c x) ψ) = (QF (nr c) (Jm c) fun x => (cf F c x) ψ) - gam c * ‖(cf F c (nr c - 1)) ψ‖ ^ 2 - (Etot + d0) * ∑ n ∈ range (nr c), ‖(cf F c n) ψ‖ ^ 2 + gm * ∑ n ∈ range (ns c), ‖inner ℂ (J (herm ⋯ (mi c, n).1 (mi c, n).2)) (rho (fe F M0 scoef) ψ)‖ ^ 2
  unfold Jt; simp only [fine_eq]
  --> ⊢ (QF (nr c) (fun n k => Jm c n k - gam c * (kron (nr c - 1) n * kron (nr c - 1) k) - (Etot + d0) * kron n k + gm * ∑ p ∈ range (ns c), So c p n * So c p k) fun x => (cf F c x) ψ) = … + gm * ∑ x ∈ range (ns c), ‖inner ℂ (J (herm ⋯ (mi c) x)) (rho (fe F M0 scoef) ψ)‖ ^ 2
  rw [QF_add, QF_sub, QF_sub, QF_mul, QF_mul, QF_mul, QF_one, QF_rank, kron_sumc (by have := (f3 F c hc).2.2.2; omega), rr_self, QF_sum]
  --> ⊢ (… - (Etot + d0) * ∑ i ∈ range (nr c), ‖(cf F c i) ψ‖ ^ 2 + gm * ∑ p ∈ range (ns c), QF (nr c) (fun n k => So c p n * So c p k) fun x => (cf F c x) ψ) = (QF (nr c) (Jm c) fun x => (cf F c x) ψ) - gam c * ‖(cf F c (nr c - 1)) ψ‖ ^ 2 - … + …
  congr 2
  --> ⊢ (∑ p ∈ range (ns c), …) = …
  refine rcongr fun p hp => ?_
  --> p : ℕ;  hp : p < ns c
  --> ⊢ (QF (nr c) (fun n k => So c p n * So c p k) fun x => (cf F c x) ψ) = ‖inner ℂ (J (herm ⋯ (mi c) p)) (rho (fe F M0 scoef) ψ)‖ ^ 2
  have h := (f5 F c hc).2 p hp
  --> h : 2 * p + am c + LV < 2 * nr c + am c ∧ 2 * p + am c + LV + 2 * nr c + am c < 2 * NQ + 2
  have a : Aux c (2 * p + am c) (herm (w2_pos F) (mi c) p) (hv 1 (am c) · p) := ⟨mi_abs c ▸ hfun_md _ _ _, fun q => hv_eq 1 c q p⟩
  rw [QF_rank, rr_self, pairing F (c := c) (s_aux F) a (by omega) (by omega) (by omega)]
  --> ⊢ ‖∑ i ∈ range (nr c), ↑(So c p i) * (cf F c i) ψ‖ ^ 2 = ‖∑ n ∈ range (nr c), ↑(∑ q ∈ range NQ, wq q * (sv q * hv 1 (am c) q p) * hv 0 (am c) q n) * (cf F c n) ψ‖ ^ 2
  simp only [So, if_pos hp, fine_eq]

lemma G_le {c} (hc : c < NM) (x : ℕ → ℂ) :
    ∑ a ∈ range (nr c), ‖x a‖ ^ 2 ≤ ∑ n ∈ range (nr c), ‖∑ a ∈ range (nr c), G c a n * x a‖ ^ 2 := by
  have := QF_psd (f8 F c hc) x
  --> this : 0 ≤ QF (nr c) (fun a b => ∑ n ∈ range (nr c), G c a n * G c b n - kron a b) x
  rw [QF_sub, QF_one, QF_sum] at this; simp only [QF_rank, rr_self] at this; /-> this : 0 ≤ ∑ x_1 ∈ range (nr c), ‖∑ i ∈ range (nr c), ↑(G c i x_1) * x i‖ ^ 2 - ∑ i ∈ range (nr c), ‖x i‖ ^ 2 -/ linarith

lemma exists_x (c : ℕ) : ∃ x : ℕ → V →ₗ[ℂ] ℂ, c < NM → ∀ ψ, ∀ n < nr c, cf F c n ψ = ∑ a ∈ range (nr c), G c a n * x a ψ := by
  by_cases hc : c < NM
  swap; /-> hc : ¬c < NM -/ · exact ⟨0, fun h => absurd h hc⟩
  --> hc : c < NM
  let A : Matrix (Fin (nr c)) (Fin (nr c)) ℂ := .of fun n a => G c a n
  have inj : Function.Injective A.mulVecLin := (injective_iff_map_eq_zero _).2 fun v hv => by
    --> v : Fin (nr c) → ℂ;  hv : A.mulVecLin v = 0  ⊢ v = 0
    have := G_le F hc fun a => if h : a < nr c then v ⟨a, h⟩ else 0
    --> this : ∑ a ∈ range (nr c), ‖if h : a < nr c then v ⟨a, h⟩ else 0‖ ^ 2 ≤ ∑ n ∈ range (nr c), ‖∑ a ∈ range (nr c), ↑(G c a n) * if h : a < nr c then v ⟨a, h⟩ else 0‖ ^ 2
    have z (n : Fin (nr c)) : ∑ a : Fin (nr c), G c a n * v a = 0 := congrFun hv n
    simp [sum_range, z] at this
    --> this : ∑ x, ‖v x‖ ^ 2 ≤ 0
    ext a; /-> a : Fin (nr c)  ⊢ v a = 0 a -/ simpa using (sum_eq_zero_iff_of_nonneg fun a _ => sq_nonneg ‖v a‖).1 (this.antisymm (by positivity)) a (mem_univ _)
  let E := LinearEquiv.ofInjectiveEndo _ inj
  refine ⟨fun a => if h : a < nr c then (LinearMap.proj (⟨a, h⟩ : Fin (nr c))).comp (E.symm.toLinearMap.comp
    (LinearMap.pi fun n : Fin (nr c) => cf F c n)) else 0, fun _ ψ n hn => ?_⟩
  --> ψ : ↥V;  n : ℕ;  hn : n < nr c
  --> ⊢ (cf F c n) ψ = ∑ a ∈ range (nr c), ↑(G c a n) * ((fun a => if h : a < nr c then LinearMap.proj ⟨a, h⟩ ∘ₗ ↑E.symm ∘ₗ LinearMap.pi fun n => cf F c ↑n else 0) a) ψ
  simp only [sum_range, Fin.is_lt, dif_pos]
  --> ⊢ (cf F c n) ψ = ∑ x, ↑(G c (↑x) n) * (LinearMap.proj ⟨↑x, ⋯⟩ ∘ₗ ↑E.symm ∘ₗ LinearMap.pi fun n => cf F c ↑n) ψ
  exact (congrFun (E.apply_symm_apply fun n : Fin (nr c) => cf F c n ψ) ⟨n, hn⟩).symm

def xs (c : ℕ) : ℕ → V →ₗ[ℂ] ℂ := (exists_x F c).choose
lemma xs_spec {c} (hc : c < NM) (ψ : V) : ∀ n < nr c, cf F c n ψ = ∑ a ∈ range (nr c), G c a n * xs F c a ψ :=
  (exists_x F c).choose_spec hc ψ
/-- The amplitude of low mode `l`. -/
def us (l : ℕ) : V →ₗ[ℂ] ℂ := xs F (ml l) (la l)

lemma xs_le (ψ : V) : ∑ c ∈ range NM, ∑ a ∈ range (nr c), ‖xs F c a ψ‖ ^ 2 ≤ ‖J ψ‖ ^ 2 := by
  have b := (herm_on (w_pos F)).sum_inner_products_le (s := ((range NM).sigma fun c => range (nr c)).image fun p => (mi p.1, p.2)) (J ψ)
  --> b : ∑ i ∈ image (fun p => (mi p.fst, p.snd)) ((range NM).sigma fun c => range (nr c)), ‖inner ℂ (J (herm ⋯ i.1 i.2)) (J ψ)‖ ^ 2 ≤ ‖J ψ‖ ^ 2
  rw [sum_pairs] at b
  --> b : ∑ c ∈ range NM, ∑ n ∈ range (nr c), ‖inner ℂ (J (herm ⋯ (mi c, n).1 (mi c, n).2)) (J ψ)‖ ^ 2 ≤ ‖J ψ‖ ^ 2
  exact (rmono fun c hc => (G_le F hc _).trans_eq (rcongr fun n hn => by rw [← xs_spec F hc ψ n hn]; rfl)).trans b

def et (t i : ℕ) : V := fe F (sm t i) (ecoef i)
def Wf (t : ℕ) (u : ℕ → ℂ) : V := ∑ i ∈ range M, vv t u i • et F t i

lemma am_sm (t) {i} (hi : i < M) : am (sm t i) = am (ml i) := by have := ml_le F hi; unfold am sm; /-> this : ml i ≤ 2 * M0  ⊢ (if t = 0 then ml i else 2 * M0 - ml i) - M0 + (M0 - if t = 0 then ml i else 2 * M0 - ml i) = ml i - M0 + (M0 - ml i) -/ split_ifs <;> omega
lemma et_aux (t) {i} (hi : i < M) : Aux (sm t i) LV (et F t i) (ev i) := by
  have := fe_aux F (c := sm t i) (by rw [am_sm F t hi]; exact ((f6 F).1 i hi).2.2.1) (ecoef i)
  --> this : Aux (sm t i) LV (fe F (sm t i) (ecoef i)) fun q => ∑ n ∈ range (ne (sm t i)), ecoef i n * hv 1 (am (sm t i)) q n
  unfold ev; /-> ⊢ Aux (sm t i) LV (et F t i) fun q => fine (∑ n ∈ range (ne (ml i)), ecoef i n * hv 1 (am (ml i)) q n) -/ simpa only [fine_eq, ne, am_sm F t hi] using! this

lemma side_le {t} (ht : t < 2) (u χ) (ψ : V) : sideForm t u (xs F · · ψ) χ ≤ ‖rho (Wf F t u) ψ‖ ^ 2 := by
  refine le_trans (le_of_eq ?_) (dual_le (J (∑ b ∈ range (nb t), ∑ p ∈ range (np t b), χ b p • fe F (c0 t + b) (Vc t b p))) _)
  --> ⊢ … = 2 * (inner ℂ (J (∑ b ∈ range (nb t), ∑ p ∈ range (np t b), χ b p • fe F (c0 t + b) (Vc t b p))) (rho (Wf F t u) ψ)).re - ‖J (∑ b ∈ range (nb t), ∑ p ∈ range (np t b), χ b p • fe F (c0 t + b) (Vc t b p))‖ ^ 2
  unfold sideForm; congr 1
  --> ⊢ 2 * ∑ i ∈ range M, ∑ b ∈ range (nb t), ∑ p ∈ range (np t b), ∑ a ∈ range (nr (col t b i)), Bo t b i a p * rr (vv t u i * χ b p) ((fun x1 x2 => (xs F x1 x2) ψ) (col t b i) a) = …
  · rw [Wf, rho_sum, inner_sum, re_sum]; congr 1
    --> ⊢ … = ∑ i ∈ range M, (inner ℂ … ((starRingEnd ℂ) (vv t u i) • rho (et F t i) ψ)).re
    refine rcongr fun i hi => ?_
    --> i : ℕ;  hi : i < M
    --> ⊢ ∑ b ∈ range (nb t), ∑ p ∈ range (np t b), ∑ a ∈ range (nr (col t b i)), Bo t b i a p * rr (vv t u i * χ b p) ((fun x1 x2 => (xs F x1 x2) ψ) (col t b i) a) = (inner ℂ (J (∑ b ∈ range (nb t), ∑ p ∈ range (np t b), χ b p • fe F (c0 t + b) (Vc t b p))) ((starRingEnd ℂ) (vv t u i) • rho (et F t i) ψ)).re
    simp only [map_sum, ↓sum_inner, re_sum]
    --> ⊢ ∑ x ∈ range (nb t), ∑ x_1 ∈ range (np t x), ∑ x_2 ∈ range (nr (col t x i)), Bo t x i x_2 x_1 * rr (vv t u i * χ x x_1) ((xs F (col t x i) x_2) ψ) = ∑ x ∈ range (nb t), ∑ i_1 ∈ range (np t x), (inner ℂ (J (χ x i_1 • fe F (c0 t + x) (Vc t x i_1))) …).re
    refine rcongr fun b hb => rcongr fun p hp => ?_
    --> b : ℕ;  hb : b < nb t;  p : ℕ;  hp : p < np t b
    --> ⊢ ∑ x ∈ range (nr (col t b i)), Bo t b i x p * rr (vv t u i * χ b p) ((xs F (col t b i) x) ψ) = (inner ℂ (J (χ b p • fe F (c0 t + b) (Vc t b p))) …).re
    obtain ⟨h1, h2⟩ := f13 F t ht b hb
    --> h1 : am (c0 t + b) ≤ LV;  h2 : ∀ i < M, col t b i + M0 = c0 t + b + sm t i ∧ col t b i < NM
    obtain ⟨h2, h3⟩ := h2 i hi
    --> h2 : col t b i + M0 = c0 t + b + sm t i;  h3 : col t b i < NM
    have h4 := f3 F _ h3
    --> h4 : M0 ≤ 2 * nr (col t b i) + am (col t b i) ∧ 2 * LV < 2 * nr (col t b i) + am (col t b i) ∧ 2 * LV + 2 * nr (col t b i) + am (col t b i) < 2 * NQ + 2 ∧ 0 < nr (col t b i)
    have : inner ℂ (J (fe F (c0 t + b) (Vc t b p))) (rho (et F t i) ψ) = ∑ a ∈ range (nr (col t b i)), Bo t b i a p * xs F (col t b i) a ψ := by
      rw [pairing F (c := col t b i) (et_aux F t hi) (fe_aux F h1 _) (by omega) (by omega) (by omega),
        rcongr fun n hn => by rw [xs_spec F h3 ψ n hn, mul_sum], sum_comm]
      --> ⊢ ∑ y ∈ range (nr (col t b i)), ∑ x ∈ range (nr (col t b i)), ↑(∑ q ∈ range NQ, wq q * (ev i q * ∑ n ∈ range (ne (c0 t + b)), Vc t b p n * hv 1 (am (c0 t + b)) q n) * hv 0 (am (col t b i)) q x) * (↑(G (col t b i) y x) * (xs F (col t b i) y) ψ) = …
      refine rcongr fun a ha => ?_
      --> a : ℕ;  ha : a < nr (col t b i)
      --> ⊢ ∑ x ∈ range (nr (col t b i)), … * (↑(G (col t b i) a x) * (xs F (col t b i) a) ψ) = …
      simp only [← mul_assoc _ _ (xs F _ a ψ), ← sum_mul]; congr 1; norm_cast
      --> ⊢ ∑ i_1 ∈ range (nr (col t b i)), (∑ q ∈ range NQ, … * hv 0 (am (col t b i)) q i_1) * G (col t b i) a i_1 = Bo t b i a p
      simp only [Bo, eV, Gv, Vv, hp, ha, and_self, if_true, low_eq, fine_eq]
      --> ⊢ … = ∑ x ∈ range NQ, (ev i x * ∑ n ∈ range (ne (c0 t + b)), Vc t b p n * hv 1 (am (c0 t + b)) x n) * (wq x * ∑ n ∈ range (nr (col t b i)), G (col t b i) a n * hv 0 (am (col t b i)) x n)
      simp only [sum_mul (range NQ)]
      --> ⊢ ∑ x ∈ range (nr (col t b i)), ∑ i_1 ∈ range NQ, wq i_1 * (ev i i_1 * ∑ n ∈ range (ne (c0 t + b)), Vc t b p n * hv 1 (am (c0 t + b)) i_1 n) * hv 0 (am (col t b i)) i_1 x * G (col t b i) a x = …
      refine sum_comm.trans (rcongr fun q _ => ?_)
      --> q : ℕ;  x✝ : q < NQ
      --> ⊢ ∑ x ∈ range (nr (col t b i)), wq q * (ev i q * ∑ n ∈ range (ne (c0 t + b)), Vc t b p n * hv 1 (am (c0 t + b)) q n) * hv 0 (am (col t b i)) q x * G (col t b i) a x = (ev i q * ∑ n ∈ range (ne (c0 t + b)), Vc t b p n * hv 1 (am (c0 t + b)) q n) * (wq q * ∑ n ∈ range (nr (col t b i)), G (col t b i) a n * hv 0 (am (col t b i)) q n)
      simp only [mul_sum (range (nr _))]; /-> ⊢ … = ∑ i_1 ∈ range (nr (col t b i)), … * (wq q * (G (col t b i) a i_1 * hv 0 (am (col t b i)) q i_1)) -/ exact rcongr fun _ _ => by ring
    rw [map_smul, inner_smul_left, inner_smul_right, this, mul_sum, mul_sum, re_sum]
    --> ⊢ … = ∑ i_1 ∈ range (nr (col t b i)), ((starRingEnd ℂ) (χ b p) * ((starRingEnd ℂ) (vv t u i) * (↑(Bo t b i i_1 p) * (xs F (col t b i) i_1) ψ))).re
    exact rcongr fun a _ => by simp [rr]; /-> a : ℕ;  x✝ : a < nr (col t b i)  ⊢ (long) -/ ring
  --> ⊢ ∑ b ∈ range (nb t), QF (np t b) (VG t b) (χ b) = …
  · rw [norm_re]; simp only [map_sum, ↓sum_inner, re_sum]
    --> ⊢ … = ∑ x ∈ range (nb t), ∑ i ∈ range (np t x), (inner ℂ (J (χ x i • fe F (c0 t + x) (Vc t x i))) (∑ x ∈ range (nb t), ∑ x_1 ∈ range (np t x), J (χ x x_1 • fe F (c0 t + x) (Vc t x x_1)))).re
    refine rcongr fun b hb => rcongr fun p _ => ?_
    --> b : ℕ;  hb : b < nb t;  p : ℕ;  x✝ : p < np t b
    --> ⊢ ∑ j ∈ range (np t b), VG t b p j * rr (χ b p) (χ b j) = (inner ℂ (J (χ b p • fe F (c0 t + b) (Vc t b p))) …).re
    have e (b' r) : inner ℂ (J (fe F (c0 t + b) (Vc t b p))) (J (fe F (c0 t + b') (Vc t b' r))) = if b = b' then (VG t b p r : ℂ) else 0 := by
      simp only [fe, comb, map_sum, map_smul, ↓sum_inner, inner_sum, inner_smul_left, inner_smul_right, coef_def, coef_herm]
      --> ⊢ ∑ x ∈ range (ne (c0 t + b')), ∑ x_1 ∈ range (ne (c0 t + b)), ↑(Vc t b' r x) * ((starRingEnd ℂ) ↑(Vc t b p x_1) * if mi (c0 t + b) = mi (c0 t + b') ∧ x_1 = x then 1 else 0) = if b = b' then ↑(VG t b p r) else 0
      split_ifs with h
      --> h : b = b'  ⊢ … = ↑(VG t b p r)
      · subst h; rw [VG, ofReal_sum]; /-> ⊢ ∑ x ∈ range (ne (c0 t + b)), ∑ x_1 ∈ range (ne (c0 t + b)), ↑(Vc t b r x) * ((starRingEnd ℂ) ↑(Vc t b p x_1) * if mi (c0 t + b) = mi (c0 t + b) ∧ x_1 = x then 1 else 0) = ∑ i ∈ range (ne (c0 t + b)), ↑(Vc t b p i * Vc t b r i) -/ exact rcongr fun n hn => by simp [hn, mul_comm]
      --> h : ¬b = b'
      --> ⊢ ∑ x ∈ range (ne (c0 t + b')), ∑ x_1 ∈ range (ne (c0 t + b)), ↑(Vc t b' r x) * ((starRingEnd ℂ) ↑(Vc t b p x_1) * if mi (c0 t + b) = mi (c0 t + b') ∧ x_1 = x then 1 else 0) = 0
      · simp [mi, h]
    simp only [map_smul, inner_sum, inner_smul_left, inner_smul_right, e]
    --> ⊢ … = (∑ x ∈ range (nb t), ∑ x_1 ∈ range (np t x), χ x x_1 * ((starRingEnd ℂ) (χ b p) * if b = x then ↑(VG t b p x_1) else 0)).re
    rw [sum_eq_single_of_mem b (mem_range.2 hb) fun b' _ h => by simp [h.symm], re_sum]
    --> ⊢ … = ∑ i ∈ range (np t b), (χ b i * ((starRingEnd ℂ) (χ b p) * if b = b then ↑(VG t b p i) else 0)).re
    exact rcongr fun r _ => by simp [rr]; /-> r : ℕ;  x✝ : r < np t b  ⊢ VG t b p r * ((χ b p).re * (χ b r).re + (χ b p).im * (χ b r).im) = (χ b r).re * ((χ b p).re * VG t b p r) + (χ b r).im * ((χ b p).im * VG t b p r) -/ ring

lemma Wf_one (u) (ψ : V) : ‖rho (Wf F 1 u) ψ‖ ^ 2 = ‖rho (Wf F 0 u) ψ‖ ^ 2 := by
  have ez (z : ℂ) : (Wf F 1 u).1 z = conj ((Wf F 0 u).1 z) := by
    simp only [Wf, Submodule.coe_sum, Finset.sum_apply, Submodule.coe_smul, Pi.smul_apply, smul_eq_mul, map_sum, map_mul, et, fe, comb_apply]
    --> ⊢ ∑ x ∈ range M, vv 1 u x * ∑ n ∈ range (ne (sm 1 x)), ↑(ecoef x n) * hfun (w / 2) (mi (sm 1 x)) n z = ∑ x ∈ range M, (starRingEnd ℂ) (vv 0 u x) * ∑ x_1 ∈ range (ne (sm 0 x)), (starRingEnd ℂ) ↑(ecoef x x_1) * (starRingEnd ℂ) (hfun (w / 2) (mi (sm 0 x)) x_1 z)
    refine rcongr fun i hi => ?_
    --> i : ℕ;  hi : i < M
    --> ⊢ vv 1 u i * ∑ n ∈ range (ne (sm 1 i)), ↑(ecoef i n) * hfun (w / 2) (mi (sm 1 i)) n z = (starRingEnd ℂ) (vv 0 u i) * ∑ x ∈ range (ne (sm 0 i)), (starRingEnd ℂ) ↑(ecoef i x) * (starRingEnd ℂ) (hfun (w / 2) (mi (sm 0 i)) x z)
    have : mi (sm 1 i) = -mi (sm 0 i) := by have := ml_le F hi; simp only [mi, sm, if_true, one_ne_zero, if_false]; /-> this : ml i ≤ 2 * M0  ⊢ ↑(2 * M0 - ml i) - ↑M0 = -(↑(ml i) - ↑M0) -/ omega
    simp only [ne, am_sm F _ hi, hfun, map_mul, Zm_conj, conj_ofReal, this, Int.natAbs_neg]; /-> ⊢ vv 1 u i * ∑ x ∈ range ((LV - am (ml i)) / 2 + 1), ↑(ecoef i x) * (Zm (-mi (sm 0 i)) z * ↑(hrad (w / 2) (mi (sm 0 i)).natAbs x (‖z‖ ^ 2))) = (starRingEnd ℂ) (vv 0 u i) * ∑ x ∈ range ((LV - am (ml i)) / 2 + 1), ↑(ecoef i x) * (Zm (-mi (sm 0 i)) z * ↑(hrad (w / 2) (mi (sm 0 i)).natAbs x (‖z‖ ^ 2))) -/ rfl
  simp only [rho_norm2, ez, norm_conj]

lemma Wf_four (u) : ‖rho (Wf F 0 u) (Wf F 0 u)‖ ^ 2 =
    Quad 0 u (fun j k i l => ∑ q ∈ range NQ, wq q * (ev j q * ev k q) * (ev i q * ev l q)) := by
  have e : rho (Wf F 0 u) (Wf F 0 u) = ∑ j ∈ range M, ∑ k ∈ range M, XX 0 u j k • rho (et F 0 j) (et F 0 k) := by
    rw [Wf, rho_sum]; simp only [rho_sum', smul_sum, smul_smul, XX]; /-> ⊢ ∑ x ∈ range M, ∑ x_1 ∈ range M, ((starRingEnd ℂ) (vv 0 u x) * vv 0 u x_1) • rho (et F 0 x) (et F 0 x_1) = ∑ j ∈ range M, ∑ k ∈ range M, ((starRingEnd ℂ) (vv 0 u j) * u k) • rho (et F 0 j) (et F 0 k) -/ rfl
  rw [norm_re, e]; simp only [↓sum_inner]; simp only [inner_sum, re_sum]
  --> ⊢ ∑ x ∈ range M, ∑ x_1 ∈ range M, ∑ x_2 ∈ range M, ∑ i ∈ range M, (inner ℂ (XX 0 u x x_1 • rho (et F 0 x) (et F 0 x_1)) (XX 0 u x_2 i • rho (et F 0 x_2) (et F 0 i))).re = …
  refine S4_congr fun j a k b i c l d => ?_
  --> j : ℕ;  a : j < M;  k : ℕ;  b : k < M;  i : ℕ;  c : i < M;  l : ℕ;  d : l < M
  --> ⊢ (inner ℂ (XX 0 u j k • rho (et F 0 j) (et F 0 k)) (XX 0 u i l • rho (et F 0 i) (et F 0 l))).re = (fun j k i l => …) j k i l * if blk 0 i l = blk 0 j k then rr (XX 0 u j k) (XX 0 u i l) else 0
  rw [inner_smul_left, inner_smul_right, four F (et_aux F 0 a) (et_aux F 0 b) (et_aux F 0 c) (et_aux F 0 d), ← mul_assoc, re_mul_ofReal]
  --> ⊢ (((starRingEnd ℂ) (XX 0 u j k) * XX 0 u i l).re * if sm 0 j + sm 0 l = sm 0 k + sm 0 i then … else 0) = (fun j k i l => ∑ q ∈ range NQ, wq q * (ev j q * ev k q) * (ev i q * ev l q)) j k i l * …
  have : sm 0 j + sm 0 l = sm 0 k + sm 0 i ↔ blk 0 i l = blk 0 j k := by
    have := blk0 F a b; have := blk0 F c d; simp only [sm, if_true]; /-> this✝ : blk 0 j k + c0 0 + ml j = ml k + M0;  this : blk 0 i l + c0 0 + ml i = ml l + M0  ⊢ ml j + ml l = ml k + ml i ↔ blk 0 i l = blk 0 j k -/ omega
  simp only [this, rr]; /-> ⊢ (… * if blk 0 i l = blk 0 j k then … else 0) = (∑ q ∈ range NQ, …) * if blk 0 i l = blk 0 j k then ((starRingEnd ℂ) (XX 0 u j k) * XX 0 u i l).re else 0 -/ split_ifs <;> ring

/-- Every state has at least the energy `Elow`, and more if it is far from the ground state's orbit. -/
theorem global_bound (ψ : V) (hψ : ‖J ψ‖ ^ 2 = 1) :
    Elow + kap * (1 - ∑ j ∈ range NO, ‖us F j ψ‖ ^ 2) + ∑ p ∈ range NO, kc p * ‖quadric (us F · ψ) p‖ ^ 2 ≤ En g Om beta ψ := by
  obtain ⟨χ0, χ1, h⟩ := certificate F (u := (us F · ψ)) (x := (xs F · · ψ)) (fun _ => rfl)
    (q := ‖Hm Om beta ψ‖ ^ 2 / 2 + gm * ‖rho (fe F M0 scoef) ψ‖ ^ 2 - Etot) (hψ ▸ xs_le F ψ) (by
      --> ⊢ (∑ c ∈ range NM, QF (nr c) (Hx c) fun x2 => (xs F c x2) ψ) + d0 * (1 - ∑ c ∈ range NM, ∑ a ∈ range (nr c), ‖(xs F c a) ψ‖ ^ 2) ≤ ‖(Hm Om beta) ψ‖ ^ 2 / 2 + gm * ‖rho (fe F M0 scoef) ψ‖ ^ 2 - Etot
      have e : ∀ c < NM, QF (nr c) (Hx c) (xs F c · ψ) = QF (nr c) (Jt c) (cf F c · ψ) + d0 * ∑ a ∈ range (nr c), ‖xs F c a ψ‖ ^ 2 := fun c hc => by
        --> c : ℕ;  hc : c < NM
        --> ⊢ (QF (nr c) (Hx c) fun x => (xs F c x) ψ) = (QF (nr c) (Jt c) fun x => (cf F c x) ψ) + d0 * …
        unfold Hx; simp only [GJ, fine_eq]; /-> ⊢ (QF (nr c) (fun a b => ∑ x ∈ range (nr c), G c a x * ∑ k ∈ range (nr c), Jt c x k * G c b k + d0 * kron a b) fun x => (xs F c x) ψ) = … -/ rw [QF_add, QF_mul, QF_one, QF_change _ (xs_spec F hc ψ)]
      have := one_body F ψ
      --> this : (∑ c ∈ range NM, QF (nr c) (Jt c) fun x => (cf F c x) ψ) + (Etot + d0) * ‖J ψ‖ ^ 2 ≤ ‖(Hm Om beta) ψ‖ ^ 2 / 2 + gm * ‖rho (fe F M0 scoef) ψ‖ ^ 2
      rw [rcongr e, sum_add_distrib, ← mul_sum]; rw [hψ] at this; /-> this : … + (Etot + d0) * 1 ≤ …  ⊢ (∑ x ∈ range NM, QF (nr x) (Jt x) fun x_1 => (cf F x x_1) ψ) + d0 * ∑ i ∈ range NM, ∑ a ∈ range (nr i), ‖(xs F i a) ψ‖ ^ 2 + … ≤ … -/ linarith)
  --> χ0 χ1 : ℕ → ℕ → ℂ
  obtain ⟨g2, g0, g1, -⟩ := f2 F
  --> g2 : 0 ≤ gm;  g0 : 0 ≤ gt 0;  g1 : 0 ≤ gt 1
  have a0 := mul_le_mul_of_nonneg_left (side_le F (t := 0) (by omega) (us F · ψ) χ0 ψ) g0
  --> a0 : gt 0 * sideForm 0 (fun x => (us F x) ψ) (fun x1 x2 => (xs F x1 x2) ψ) χ0 ≤ gt 0 * ‖rho (Wf F 0 fun x => (us F x) ψ) ψ‖ ^ 2
  have a1 := mul_le_mul_of_nonneg_left (side_le F (t := 1) (by omega) (us F · ψ) χ1 ψ) g1
  --> a1 : gt 1 * sideForm 1 (fun x => (us F x) ψ) (fun x1 x2 => (xs F x1 x2) ψ) χ1 ≤ gt 1 * ‖rho (Wf F 1 fun x => (us F x) ψ) ψ‖ ^ 2
  rw [Wf_one] at a1
  --> a1 : … ≤ gt 1 * ‖rho (Wf F 0 fun x => (us F x) ψ) ψ‖ ^ 2
  rw [← Wf_four F] at h
  --> h : ∑ p ∈ range NO, kc p * ‖quadric (fun x => (us F x) ψ) p‖ ^ 2 - shift - kap * ∑ j ∈ range NO, ‖(us F j) ψ‖ ^ 2 ≤ ‖(Hm Om beta) ψ‖ ^ 2 / 2 + gm * ‖rho (fe F M0 scoef) ψ‖ ^ 2 - Etot + gt 0 * sideForm 0 (fun x => (us F x) ψ) (fun x1 x2 => (xs F x1 x2) ψ) χ0 + gt 1 * sideForm 1 (fun x => (us F x) ψ) (fun x1 x2 => (xs F x1 x2) ψ) χ1 - (gt 0 + gt 1) / 2 * ‖rho (Wf F 0 fun x => (us F x) ψ) (Wf F 0 fun x => (us F x) ψ)‖ ^ 2
  have b0 := mul_le_mul_of_nonneg_left (rho_convex (Wf F 0 (us F · ψ)) ψ) (add_nonneg g0 g1)
  --> b0 : (gt 0 + gt 1) * (2 * ‖rho (Wf F 0 fun x => (us F x) ψ) ψ‖ ^ 2 - ‖rho (Wf F 0 fun x => (us F x) ψ) (Wf F 0 fun x => (us F x) ψ)‖ ^ 2) ≤ (gt 0 + gt 1) * ‖rho ψ ψ‖ ^ 2
  have b1 := mul_le_mul_of_nonneg_left (rho_convex (fe F M0 scoef) ψ) g2
  --> b1 : gm * (2 * ‖rho (fe F M0 scoef) ψ‖ ^ 2 - ‖rho (fe F M0 scoef) (fe F M0 scoef)‖ ^ 2) ≤ gm * ‖rho ψ ψ‖ ^ 2
  rw [norm_re (rho (fe F M0 scoef) (fe F M0 scoef)), four F (s_aux F) (s_aux F) (s_aux F) (s_aux F), if_pos rfl, ofReal_re] at b1
  --> b1 : gm * (2 * ‖rho (fe F M0 scoef) ψ‖ ^ 2 - ∑ q ∈ range NQ, wq q * (sv q * sv q) * (sv q * sv q)) ≤ gm * ‖rho ψ ψ‖ ^ 2
  rw [En, Elow, show g = gm + gt 0 + gt 1 by simp [gm, gt]; /-> ⊢ g = param 6 * g + (1 - param 6) * g * param 7 + (1 - param 6) * g * (1 - param 7) -/ ring]
  --> ⊢ Etot - gm / 2 * ∑ q ∈ range NQ, wq q * (sv q * sv q) * (sv q * sv q) - kap - shift + … + … ≤ ‖(Hm Om beta) ψ‖ ^ 2 / 2 + (gm + gt 0 + gt 1) / 2 * ‖rho ψ ψ‖ ^ 2
  linarith

lemma us_le (ψ : V) : ∑ j ∈ range M, ‖us F j ψ‖ ^ 2 ≤ ‖J ψ‖ ^ 2 := by
  have := xs_le F ψ
  --> this : ∑ c ∈ range NM, ∑ a ∈ range (nr c), ‖(xs F c a) ψ‖ ^ 2 ≤ ‖J ψ‖ ^ 2
  rw [norm_split F (u := (us F · ψ)) (x := (xs F · · ψ)) fun _ => rfl] at this
  --> this : ∑ l ∈ range M, ‖(us F l) ψ‖ ^ 2 + ∑ c ∈ range NM, ∑ a ∈ range (nr c), mid c a * ‖(xs F c a) ψ‖ ^ 2 ≤ ‖J ψ‖ ^ 2
  linarith [mid_pos F (x := (xs F · · ψ))]
lemma us_NO (ψ : V) : ∑ j ∈ range NO, ‖us F j ψ‖ ^ 2 ≤ ∑ j ∈ range M, ‖us F j ψ‖ ^ 2 :=
  sum_le_sum_of_subset_of_nonneg (range_subset_range.2 (f2 F).2.2.2.2.2.2.2.2) fun _ _ _ => sq_nonneg _

theorem crude (ψ : V) (hψ : ‖J ψ‖ ^ 2 = 1) : Elow ≤ En g Om beta ψ := by
  have a := mul_nonneg (f2 F).2.2.2.2.2.1 (sub_nonneg.2 (((us_NO F ψ).trans (us_le F ψ)).trans_eq hψ))
  --> a : 0 ≤ kap * (1 - ∑ j ∈ range NO, ‖(us F j) ψ‖ ^ 2)
  have b := rpos fun p hp => mul_nonneg (f14 F p hp).1 (sq_nonneg ‖quadric (us F · ψ) p‖)
  --> b : 0 ≤ ∑ i ∈ range NO, kc i * ‖quadric (fun x => (us F x) ψ) i‖ ^ 2
  linarith [global_bound F ψ hψ]

/-- The claim, in terms of functions on the complex plane. -/
theorem claim_iff (b : ℝ) : Claim b ↔ ∀ ψ : V, HasCompactSupport ψ.1 → ‖J ψ‖ ^ 2 = 1 → b ≤ En g Om beta ψ := by
  let e : ℂ ≃ₗᵢ[ℝ] Space := orthonormalBasisOneI.repr
  have tr (f : Space → ℝ) : ∫ x, f x = ∫ z, f (e z) := (e.measurePreserving.integral_comp e.toHomeomorph.measurableEmbedding f).symm
  have key (φ : Space → ℂ) (ψ : V) (h : ψ.1 = φ ∘ e) : ∫ x, ‖φ x‖ ^ 2 = ‖J ψ‖ ^ 2 ∧ energy φ = En g Om beta ψ := by
    refine ⟨by rw [tr, J_norm, h]; rfl, ?_⟩
    --> ⊢ energy φ = En g Om beta ψ
    rw [energy, tr, En, Hm_norm, rho_norm, ← integral_div, ← integral_const_mul, ← integral_add ((dens_int _ _ _).div_const _) ((int4 _).const_mul _)]
    --> ⊢ ∫ (z : ℂ), (∑ k, ‖derivAlong k φ (e z)‖ ^ 2) / 2 + ‖e z‖ ^ 2 / 2 * ‖φ (e z)‖ ^ 2 + coupling / 2 * ‖φ (e z)‖ ^ 4 - angularVelocity * (star (φ (e z)) * angularMomentum φ (e z)).re = ∫ (a : ℂ), dens Om beta a (D 1 (↑ψ) a) (D I (↑ψ) a) (↑ψ a) / 2 + g / 2 * ‖↑ψ a‖ ^ 4
    congr 1; ext z
    --> z : ℂ  ⊢ … = dens Om beta z (D 1 (↑ψ) z) (D I (↑ψ) z) (↑ψ z) / 2 + g / 2 * ‖↑ψ z‖ ^ 4
    have d (v) : D v (φ ∘ e) z = fderiv ℝ φ (e z) (e v) :=
      congrArg (fun L => L v) (e.toContinuousLinearEquiv.comp_right_fderiv (f := φ) (x := z))
    have e0 : e 1 = EuclideanSpace.single 0 1 := by ext i; /-> i : Fin 2  ⊢ (e 1).ofLp i = (EuclideanSpace.single 0 1).ofLp i -/ fin_cases i <;> simp [e]
    have e1 : e I = EuclideanSpace.single 1 1 := by ext i; /-> i : Fin 2  ⊢ (e I).ofLp i = (EuclideanSpace.single 1 1).ofLp i -/ fin_cases i <;> simp [e]
    have z0 : e z 0 = z.re := by simp [e]
    have z1 : e z 1 = z.im := by simp [e]
    have p1 : coupling = g := by norm_num [coupling, g]
    have p2 : angularVelocity = Om := by norm_num [angularVelocity, Om]
    simp only [dens, beta_sq F, h, d, e0, e1, Fin.sum_univ_two, angularMomentum, derivAlong, z0, z1, e.norm_map, p1, p2, Function.comp_apply, star_def]
    ring
  constructor
  --> ⊢ Claim b → ∀ (ψ : ↥V), HasCompactSupport ↑ψ → ‖J ψ‖ ^ 2 = 1 → b ≤ En g Om beta ψ
  · intro H ψ hc hn
    --> H : Claim b;  ψ : ↥V;  hc : HasCompactSupport ↑ψ;  hn : ‖J ψ‖ ^ 2 = 1
    obtain ⟨a, b⟩ := key (ψ.1 ∘ e.symm) ψ (by ext; /-> x✝ : ℂ  ⊢ ↑ψ x✝ = ((↑ψ ∘ ⇑e.symm) ∘ ⇑e) x✝ -/ simp)
    --> H : Claim b✝;  a : ∫ (x : Space), ‖(↑ψ ∘ ⇑e.symm) x‖ ^ 2 = ‖J ψ‖ ^ 2
    --> b : energy (↑ψ ∘ ⇑e.symm) = En g Om beta ψ  ⊢ b✝ ≤ En g Om beta ψ
    exact b ▸ H _ ((s4 ψ).smooth.comp e.symm.contDiff) (hc.comp_homeomorph e.symm.toHomeomorph) (a.trans hn)
  --> ⊢ (∀ (ψ : ↥V), HasCompactSupport ↑ψ → ‖J ψ‖ ^ 2 = 1 → b ≤ En g Om beta ψ) → Claim b
  · intro H φ hs hc hn
    --> H : ∀ (ψ : ↥V), HasCompactSupport ↑ψ → ‖J ψ‖ ^ 2 = 1 → b ≤ En g Om beta ψ;  φ : Space → ℂ
    --> hs : ContDiff ℝ (↑⊤) φ;  hc : HasCompactSupport φ;  hn : ∫ (x : Space), ‖φ x‖ ^ 2 = 1  ⊢ b ≤ energy φ
    have c : HasCompactSupport (φ ∘ e) := hc.comp_homeomorph e.toHomeomorph
    obtain ⟨a, b⟩ := key φ ⟨φ ∘ e, S.compact (hs.comp e.contDiff) c⟩ rfl
    --> H : ∀ (ψ : ↥V), HasCompactSupport ↑ψ → ‖J ψ‖ ^ 2 = 1 → b✝ ≤ En g Om beta ψ
    --> a : ∫ (x : Space), ‖φ x‖ ^ 2 = ‖J ⟨φ ∘ ⇑e, ⋯⟩‖ ^ 2;  b : energy φ = En g Om beta ⟨φ ∘ ⇑e, ⋯⟩
    --> ⊢ b✝ ≤ energy φ
    exact b ▸ H _ c (a ▸ hn)

theorem claim_crude {b : ℝ} (h : b ≤ Elow) : Claim b := (claim_iff F b).2 fun ψ _ hψ => h.trans (crude F ψ hψ)

end GP
end

/-! # Ladyzhenskaya's inequality, the local argument, and cutting off -/
noncomputable section
namespace GP
open MeasureTheory Complex ComplexConjugate Finset Filter Topology
open scoped ContDiff

lemma S.line {f : ℂ → ℂ} (h : S (-2) f) (p v : ℂ) (hp : ∀ x : ℝ, |x| ≤ ‖p + x * v‖) :
    Integrable fun x : ℝ => f (p + x * v) := by
  obtain ⟨C, c0, c⟩ := h.bd
  --> C : ℝ;  c0 : 0 ≤ C;  c : ∀ (z : ℂ), ‖f z‖ ≤ C * (1 + ‖z‖) ^ (-2)
  refine (integrable_inv_one_add_sq.const_mul C).mono' (h.cont.comp (by fun_prop)).aestronglyMeasurable
    (ae_of_all _ fun x => (c _).trans ?_)
  --> x : ℝ  ⊢ C * (1 + ‖p + ↑x * v‖) ^ (-2) ≤ C * (1 + x ^ 2)⁻¹
  rw [zpow_neg, zpow_ofNat]; gcongr
  --> ⊢ 1 + x ^ 2 ≤ (1 + ‖p + ↑x * v‖) ^ 2
  nlinarith [hp x, abs_nonneg x, sq_abs x]

lemma line_bound (ψ : V) (p v c : ℂ) (hp : ∀ x : ℝ, |x| ≤ ‖p + x * v‖) {s : ℝ} (hs : 0 < s) (x : ℝ) :
    2 * s * ‖ψ.1 (p + x * v)‖ ^ 2 ≤ ∫ x : ℝ, (s ^ 2 * ‖ψ.1 (p + x * v)‖ ^ 2 + ‖Dm v c ψ.1 (p + x * v)‖ ^ 2) := by
  have r := srho ψ ψ
  --> r : S (-2) fun z => (starRingEnd ℂ) (↑ψ z) * ↑ψ z
  have hd (z) := ((s4 ψ).hd.cj.mul (s4 ψ).hd).2 v z
  --> hd : ∀ (z : ℂ), D v (fun z => (starRingEnd ℂ) (↑ψ z) * ↑ψ z) z = (fun v z => (starRingEnd ℂ) (D v (↑ψ) z) * ↑ψ z + (starRingEnd ℂ) (↑ψ z) * D v (↑ψ) z) v z
  set R := fun z => conj (ψ.1 z) * ψ.1 z with hR
  have d (x : ℝ) : HasDerivAt (fun x : ℝ => R (p + x * v)) (D v R (p + x * v)) x :=
    (r.hd.1 _).hasFDerivAt.comp_hasDerivAt x (by simpa using ((hasDerivAt_id x).ofReal_comp.mul_const v).const_add p)
  have i0 := r.line p v hp
  --> i0 : Integrable (fun x => R (p + ↑x * v)) volume
  have i1 := (r.der v).line p v hp
  --> i1 : Integrable (fun x => D v R (p + ↑x * v)) volume
  have a := integral_Iic_of_hasDerivAt_of_tendsto' (a := x) (fun x _ => d x) i1.integrableOn
    (tendsto_zero_of_hasDerivAt_of_integrableOn_Iic (a := x) (fun x _ => d x) i1.integrableOn i0.integrableOn)
  --> a : ∫ (x : ℝ) in Set.Iic x, D v R (p + ↑x * v) = R (p + ↑x * v) - 0
  have b := integral_Ioi_of_hasDerivAt_of_tendsto' (a := x) (fun x _ => d x) i1.integrableOn
    (tendsto_zero_of_hasDerivAt_of_integrableOn_Ioi (a := x) (fun x _ => d x) i1.integrableOn i0.integrableOn)
  --> b : ∫ (x : ℝ) in Set.Ioi x, D v R (p + ↑x * v) = 0 - R (p + ↑x * v)
  have a' := (congrArg norm a).symm.trans_le (norm_integral_le_integral_norm _)
  --> a' : ‖R (p + ↑x * v) - 0‖ ≤ ∫ (a : ℝ) in Set.Iic x, ‖D v R (p + ↑a * v)‖
  have b' := (congrArg norm b).symm.trans_le (norm_integral_le_integral_norm _)
  --> b' : ‖0 - R (p + ↑x * v)‖ ≤ ∫ (a : ℝ) in Set.Ioi x, ‖D v R (p + ↑a * v)‖
  have e := intervalIntegral.integral_Iic_add_Ioi (b := x) i1.norm.integrableOn i1.norm.integrableOn
  --> e : ∫ (x : ℝ) in Set.Iic x, ‖D v R (p + ↑x * v)‖ ∂volume + ∫ (x : ℝ) in Set.Ioi x, ‖D v R (p + ↑x * v)‖ ∂volume = ∫ (x : ℝ), ‖D v R (p + ↑x * v)‖ ∂volume
  have n : ‖R (p + x * v)‖ = ‖ψ.1 (p + x * v)‖ ^ 2 := by simp [hR, sq]
  simp only [sub_zero, zero_sub, norm_neg, n] at a' b'
  --> a' : ‖↑ψ (p + ↑x * v)‖ ^ 2 ≤ ∫ (a : ℝ) in Set.Iic x, ‖D v R (p + ↑a * v)‖
  --> b' : ‖↑ψ (p + ↑x * v)‖ ^ 2 ≤ ∫ (a : ℝ) in Set.Ioi x, ‖D v R (p + ↑a * v)‖
  have sq' {f} (h : S (-2) f) : Integrable fun x : ℝ => ‖f (p + x * v)‖ ^ 2 := by
    simpa [sq] using ((h.mul h (j := -2)).line p v hp).norm
  refine le_trans ?_ (integral_mono (i1.norm.const_mul s) (((sq' (s2 ψ)).const_mul _).add (sq' ((s4 ψ).dm v c))) fun y => ?_)
  --> ⊢ 2 * s * ‖↑ψ (p + ↑x * v)‖ ^ 2 ≤ ∫ (x : ℝ), s * ‖D v R (p + ↑x * v)‖
  · rw [integral_const_mul]; /-> ⊢ 2 * s * ‖↑ψ (p + ↑x * v)‖ ^ 2 ≤ s * ∫ (a : ℝ), ‖D v R (p + ↑a * v)‖ -/ nlinarith
  --> y : ℝ  ⊢ s * ‖D v R (p + ↑y * v)‖ ≤ s ^ 2 * ‖↑ψ (p + ↑y * v)‖ ^ 2 + ‖Dm v c (↑ψ) (p + ↑y * v)‖ ^ 2
  simp only
  generalize p + y * v = z
  --> z : ℂ  ⊢ s * ‖D v R z‖ ≤ s ^ 2 * ‖↑ψ z‖ ^ 2 + ‖Dm v c (↑ψ) z‖ ^ 2
  have : D v R z = conj (Dm v c ψ.1 z) * ψ.1 z + conj (ψ.1 z) * Dm v c ψ.1 z := by rw [hd]; simp [Dm]; /-> ⊢ (starRingEnd ℂ) (D v (↑ψ) z) * ↑ψ z + (starRingEnd ℂ) (↑ψ z) * D v (↑ψ) z = ((starRingEnd ℂ) (D v (↑ψ) z) + -(I * (lin c z * (starRingEnd ℂ) (↑ψ z)))) * ↑ψ z + (starRingEnd ℂ) (↑ψ z) * (D v (↑ψ) z + I * (lin c z * ↑ψ z)) -/ ring
  have := (congrArg norm this).trans_le (norm_add_le _ _)
  --> this : ‖D v R z‖ ≤ ‖(starRingEnd ℂ) (Dm v c (↑ψ) z) * ↑ψ z‖ + ‖(starRingEnd ℂ) (↑ψ z) * Dm v c (↑ψ) z‖
  simp only [norm_mul, norm_conj] at this
  --> this : ‖D v R z‖ ≤ ‖Dm v c (↑ψ) z‖ * ‖↑ψ z‖ + ‖↑ψ z‖ * ‖Dm v c (↑ψ) z‖
  nlinarith [sq_nonneg (s * ‖ψ.1 z‖ - ‖Dm v c ψ.1 z‖)]

lemma lady (Ω β : ℝ) (ψ : V) {L : ℝ} (hL : 0 < L) (h : ‖Hm Ω β ψ‖ ^ 2 ≤ 2 * L * ‖J ψ‖ ^ 2) :
    ‖rho ψ ψ‖ ^ 2 ≤ L * (‖J ψ‖ ^ 2) ^ 2 := by
  obtain ⟨s, hs, rfl⟩ : ∃ s, 0 < s ∧ s ^ 2 = L := ⟨√L, by positivity, Real.sq_sqrt hL.le⟩
  --> ⊢ ‖rho ψ ψ‖ ^ 2 ≤ s ^ 2 * (‖J ψ‖ ^ 2) ^ 2
  let A (i) (z : ℂ) := s ^ 2 * ‖ψ.1 z‖ ^ 2 + ‖Dm (vs i) (cs Ω β i) ψ.1 z‖ ^ 2
  have iA (i) : Integrable (A i) := ((s2 ψ).int2.const_mul _).add (S.int2 ((s4 ψ).dm _ _))
  have eA (i) : ∫ z, A i z = s ^ 2 * ‖J ψ‖ ^ 2 + ‖Hm Ω β ψ i‖ ^ 2 := by
    rw [integral_add ((s2 ψ).int2.const_mul _) (S.int2 ((s4 ψ).dm _ _)), integral_const_mul, J_norm, Hm_apply, T_norm ((s4 ψ).dm _ _)]
  have mp := volume_preserving_equiv_real_prod.symm
  --> mp : MeasurePreserving (⇑measurableEquivRealProd.symm) volume volume
  have tr (F : ℂ → ℝ) : ∫ z, F z = ∫ p : ℝ × ℝ, F ⟨p.1, p.2⟩ ∂volume.prod volume := (mp.integral_comp' F).symm
  have ti {F : ℂ → ℝ} (h : Integrable F) : Integrable (fun p : ℝ × ℝ => F ⟨p.1, p.2⟩) (volume.prod volume) :=
    mp.integrable_comp_of_integrable h
  have key : 4 * s ^ 2 * ‖rho ψ ψ‖ ^ 2 ≤ (∫ z, A 1 z) * ∫ z, A 0 z := by
    rw [rho_norm, tr, tr (A 1), tr (A 0), integral_prod _ (ti (iA 1)), integral_prod_symm _ (ti (iA 0)),
      ← integral_prod_mul, ← integral_const_mul]
    --> ⊢ ∫ (a : ℝ × ℝ), 4 * s ^ 2 * ‖↑ψ { re := a.1, im := a.2 }‖ ^ 4 ∂volume.prod volume ≤ ∫ (z : ℝ × ℝ), (∫ (y : ℝ), A 1 { re := (z.1, y).1, im := (z.1, y).2 }) * ∫ (x : ℝ), A 0 { re := (x, z.2).1, im := (x, z.2).2 } ∂volume.prod volume
    refine integral_mono ((ti (int4 ψ)).const_mul _) ((ti (iA 1)).integral_prod_left.mul_prod (ti (iA 0)).integral_prod_right) ?_
    --> ⊢ (fun a => …) ≤ fun z => …
    rintro ⟨x, y⟩
    --> x y : ℝ  ⊢ … (x, y) ≤ (fun z => …) (x, y)
    have e1 (x y : ℝ) : (x + y * I : ℂ) = ⟨x, y⟩ := (mk_eq_add_mul_I x y).symm
    have e2 (x y : ℝ) : (y * I + x * 1 : ℂ) = ⟨x, y⟩ := by rw [← e1]; /-> ⊢ ↑y * I + ↑x * 1 = ↑x + ↑y * I -/ ring
    have a := line_bound ψ x I (cs Ω β 1) (fun y => by rw [e1]; exact abs_im_le_norm ⟨x, y⟩) hs y
    --> a : 2 * s * ‖↑ψ (↑x + ↑y * I)‖ ^ 2 ≤ ∫ (x_1 : ℝ), s ^ 2 * ‖↑ψ (↑x + ↑x_1 * I)‖ ^ 2 + ‖Dm I (cs Ω β 1) (↑ψ) (↑x + ↑x_1 * I)‖ ^ 2
    have b := line_bound ψ (y * I) 1 (cs Ω β 0) (fun x => by rw [e2]; exact abs_re_le_norm ⟨x, y⟩) hs x
    --> b : 2 * s * ‖↑ψ (↑y * I + ↑x * 1)‖ ^ 2 ≤ ∫ (x : ℝ), s ^ 2 * ‖↑ψ (↑y * I + ↑x * 1)‖ ^ 2 + ‖Dm 1 (cs Ω β 0) (↑ψ) (↑y * I + ↑x * 1)‖ ^ 2
    simp only [e1, e2] at a b
    --> a : 2 * s * ‖↑ψ { re := x, im := y }‖ ^ 2 ≤ ∫ (x_1 : ℝ), s ^ 2 * ‖↑ψ { re := x, im := x_1 }‖ ^ 2 + ‖Dm I (cs Ω β 1) ↑ψ { re := x, im := x_1 }‖ ^ 2
    --> b : 2 * s * ‖↑ψ { re := x, im := y }‖ ^ 2 ≤ ∫ (x : ℝ), s ^ 2 * ‖↑ψ { re := x, im := y }‖ ^ 2 + ‖Dm 1 (cs Ω β 0) ↑ψ { re := x, im := y }‖ ^ 2
    exact le_trans (le_of_eq (by ring)) (mul_le_mul a b (by positivity) (le_trans (by positivity) a))
  rw [eA, eA] at key
  --> key : 4 * s ^ 2 * ‖rho ψ ψ‖ ^ 2 ≤ (s ^ 2 * ‖J ψ‖ ^ 2 + ‖((Hm Ω β) ψ).ofLp 1‖ ^ 2) * (s ^ 2 * ‖J ψ‖ ^ 2 + ‖((Hm Ω β) ψ).ofLp 0‖ ^ 2)
  rw [PiLp.norm_sq_eq_of_L2, Fin.sum_univ_four] at h
  --> h : ‖((Hm Ω β) ψ).ofLp 0‖ ^ 2 + ‖((Hm Ω β) ψ).ofLp 1‖ ^ 2 + ‖((Hm Ω β) ψ).ofLp 2‖ ^ 2 + ‖((Hm Ω β) ψ).ofLp 3‖ ^ 2 ≤ 2 * s ^ 2 * ‖J ψ‖ ^ 2
  have h' : ‖Hm Ω β ψ 0‖ ^ 2 + ‖Hm Ω β ψ 1‖ ^ 2 + 2 * s ^ 2 * ‖J ψ‖ ^ 2 ≤ 4 * s ^ 2 * ‖J ψ‖ ^ 2 := by
    linarith [sq_nonneg ‖Hm Ω β ψ 2‖, sq_nonneg ‖Hm Ω β ψ 3‖]
  have := pow_le_pow_left₀ (by positivity) h' 2
  --> this : (‖((Hm Ω β) ψ).ofLp 0‖ ^ 2 + ‖((Hm Ω β) ψ).ofLp 1‖ ^ 2 + 2 * s ^ 2 * ‖J ψ‖ ^ 2) ^ 2 ≤ (4 * s ^ 2 * ‖J ψ‖ ^ 2) ^ 2
  refine le_of_mul_le_mul_left ?_ (by positivity : 0 < s ^ 2)
  --> ⊢ s ^ 2 * ‖rho ψ ψ‖ ^ 2 ≤ s ^ 2 * (s ^ 2 * (‖J ψ‖ ^ 2) ^ 2)
  linarith [sq_nonneg (‖Hm Ω β ψ 0‖ ^ 2 - ‖Hm Ω β ψ 1‖ ^ 2)]

lemma norm_line {E} [NormedAddCommGroup E] [InnerProductSpace ℂ E] (a b : E) (t : ℝ) :
    ‖a + (t : ℂ) • b‖ ^ 2 = ‖a‖ ^ 2 + 2 * t * (inner ℂ a b).re + t ^ 2 * ‖b‖ ^ 2 := by
  rw [norm_add_sq (𝕜 := ℂ), inner_smul_right, norm_smul, mul_pow]; simp; /-> ⊢ 2 * (t * (inner ℂ a b).re) = 2 * t * (inner ℂ a b).re -/ ring

/-- Twice the real part of the pairing of `η` with the residual of the Gross–Pitaevskii equation at `a`. -/
def firstVar (g Ω β μ : ℝ) (a η : V) : ℝ :=
  (inner ℂ (Hm Ω β a) (Hm Ω β η)).re + g * (inner ℂ (rho a a) (rho a η + rho η a)).re - 2 * μ * (inner ℂ (J a) (J η)).re

lemma quartic_line {p1 p3 p4 hh e x c K ε : ℝ} (he : 0 < e) (hx : e ≤ x) (x1 : x ≤ 1) (hε : 0 ≤ ε) (hK : 0 ≤ K)
    (h1 : p1 ^ 2 ≤ 4 * ε ^ 2 * e) (h2 : hh ≤ c * e) (h4 : p4 ≤ K * e ^ 2) :
    ∃ t, t ^ 2 * e = x ∧ |t| ≤ t ^ 2 ∧ p1 * t + t ^ 2 * (hh + p3 * (t - 1) + p4 * (t ^ 2 - 1)) ≤ 2 * ε + c * x + K * x ^ 2 := by
  have g1 : 1 ≤ x / e := by rwa [one_le_div he]
  have g2 := Real.one_le_sqrt.2 g1
  --> g2 : 1 ≤ √(x / e)
  obtain ⟨t, ht, h3⟩ : ∃ t, t ^ 2 = x / e ∧ p3 * (t - 1) ≤ 0 := by
    rcases le_total p3 0 with h | h
    --> h : p3 ≤ 0
    · exact ⟨√(x / e), Real.sq_sqrt (by linarith), by nlinarith⟩
    --> h : 0 ≤ p3
    · exact ⟨-√(x / e), by rw [neg_sq, Real.sq_sqrt (by linarith)], by nlinarith⟩
  rw [← ht] at g1
  --> g1 : 1 ≤ t ^ 2
  obtain rfl : t ^ 2 * e = x := by rw [ht]; /-> ⊢ x / e * e = x -/ field_simp
  --> ⊢ ∃ t_1, t_1 ^ 2 * e = t ^ 2 * e ∧ |t_1| ≤ t_1 ^ 2 ∧ p1 * t_1 + t_1 ^ 2 * (hh + p3 * (t_1 - 1) + p4 * (t_1 ^ 2 - 1)) ≤ 2 * ε + c * (t ^ 2 * e) + K * (t ^ 2 * e) ^ 2
  refine ⟨t, rfl, by nlinarith [sq_abs t, abs_nonneg t], ?_⟩
  --> ⊢ p1 * t + t ^ 2 * (hh + p3 * (t - 1) + p4 * (t ^ 2 - 1)) ≤ 2 * ε + c * (t ^ 2 * e) + K * (t ^ 2 * e) ^ 2
  have a : p1 * t ≤ 2 * ε := le_of_sq_le_sq (by
    --> ⊢ (p1 * t) ^ 2 ≤ (2 * ε) ^ 2
    linarith [mul_le_mul_of_nonneg_right h1 (sq_nonneg t), mul_le_mul_of_nonneg_right x1 (sq_nonneg ε)]) (by positivity)
  have b : hh + p3 * (t - 1) + p4 * (t ^ 2 - 1) ≤ c * e + K * e ^ 2 * t ^ 2 := by
    linarith [mul_le_mul_of_nonneg_right h4 (sub_nonneg.2 g1), mul_nonneg hK (sq_nonneg e)]
  linarith [mul_le_mul_of_nonneg_right b (sq_nonneg t)]

/-- If the states of nearly the energy of `a` on a line stay close to `a`, then none is much lower than `a`. -/
theorem local_bound {g Ω β μ ε c x : ℝ} (hg : 0 ≤ g) (hε : 0 ≤ ε) (hc : 0 < c) (x1 : x ≤ 1 / 100) (a η : V)
    (ha : ‖J a‖ ^ 2 = 1) (hb : ‖J (a + η)‖ ^ 2 = 1) (hμ : μ = En g Ω β a + g / 2 * ‖rho a a‖ ^ 2)
    (hr : firstVar g Ω β μ a η ^ 2 ≤ 4 * ε ^ 2 * ‖J η‖ ^ 2) (hx : ‖J η‖ ^ 2 ≤ x)
    (H : ∀ t l : ℝ, 0 < l → t ^ 2 * ‖J η‖ ^ 2 = x → ‖J ((l : ℂ) • (a + (t : ℂ) • η))‖ ^ 2 = 1 →
      En g Ω β ((l : ℂ) • (a + (t : ℂ) • η)) ≤ En g Ω β a + (2 * ε + c * x + (g / 2 + 1) * (μ + c) * x ^ 2) →
      ‖J ((l : ℂ) • (a + (t : ℂ) • η) - a)‖ ^ 2 < 0.97 * x) :
    En g Ω β a - ε ^ 2 / c ≤ En g Ω β (a + η) := by
  by_contra! hlt
  --> hlt : En g Ω β (a + η) < En g Ω β a - ε ^ 2 / c  ⊢ False
  have E0 : 0 ≤ En g Ω β a := by unfold En; /-> ⊢ 0 ≤ ‖(Hm Ω β) a‖ ^ 2 / 2 + g / 2 * ‖rho a a‖ ^ 2 -/ positivity
  have μ0 : 0 < μ + c := by rw [hμ]; /-> ⊢ 0 < En g Ω β a + g / 2 * ‖rho a a‖ ^ 2 + c -/ positivity
  have lad := lady Ω β η μ0
  --> lad : ‖(Hm Ω β) η‖ ^ 2 ≤ 2 * (μ + c) * ‖J η‖ ^ 2 → ‖rho η η‖ ^ 2 ≤ (μ + c) * (‖J η‖ ^ 2) ^ 2
  have eN (t : ℝ) := norm_line (J a) (J η) t
  --> eN : ∀ (t : ℝ), ‖J a + ↑t • J η‖ ^ 2 = ‖J a‖ ^ 2 + 2 * t * (inner ℂ (J a) (J η)).re + t ^ 2 * ‖J η‖ ^ 2
  have eH (t : ℝ) := norm_line (Hm Ω β a) (Hm Ω β η) t
  --> eH : ∀ (t : ℝ), ‖(Hm Ω β) a + ↑t • (Hm Ω β) η‖ ^ 2 = ‖(Hm Ω β) a‖ ^ 2 + 2 * t * (inner ℂ ((Hm Ω β) a) ((Hm Ω β) η)).re + t ^ 2 * ‖(Hm Ω β) η‖ ^ 2
  simp only [← map_smul, ← map_add] at eN eH
  --> eN : ∀ (t : ℝ), ‖J (a + ↑t • η)‖ ^ 2 = ‖J a‖ ^ 2 + 2 * t * (inner ℂ (J a) (J η)).re + t ^ 2 * ‖J η‖ ^ 2
  --> eH : ∀ (t : ℝ), ‖(Hm Ω β) (a + ↑t • η)‖ ^ 2 = …
  have pos : 0 ≤ (inner ℂ (rho a a) (rho η η)).re := by
    rw [rho, rho, T_inner (srho _ _) (srho _ _)]
    --> ⊢ 0 ≤ (∫ (z : ℂ), (starRingEnd ℂ) ((starRingEnd ℂ) (↑a z) * ↑a z) * ((starRingEnd ℂ) (↑η z) * ↑η z)).re
    simp only [conj_mul', ← ofReal_pow, conj_ofReal, ← ofReal_mul, integral_complex_ofReal, ofReal_re]; /-> ⊢ 0 ≤ ∫ (x : ℂ), ‖↑a x‖ ^ 2 * ‖↑η x‖ ^ 2 -/ positivity
  have er (t : ℝ) : rho (a + (t : ℂ) • η) (a + (t : ℂ) • η) = rho a a + (t : ℂ) • ((rho a η + rho η a) + (t : ℂ) • rho η η) := by
    simp only [rho_add_left, rho_add_right, rho_smul_left, rho_smul_right, conj_ofReal, smul_add]; /-> ⊢ rho a a + ↑t • rho η a + (↑t • rho a η + ↑t • ↑t • rho η η) = rho a a + (↑t • rho a η + ↑t • rho η a + ↑t • ↑t • rho η η) -/ abel
  unfold firstVar at hr
  --> hr : ((inner ℂ ((Hm Ω β) a) ((Hm Ω β) η)).re + g * (inner ℂ (rho a a) (rho a η + rho η a)).re - 2 * μ * (inner ℂ (J a) (J η)).re) ^ 2 ≤ 4 * ε ^ 2 * ‖J η‖ ^ 2
  generalize rho a η + rho η a = r at er hr
  --> r : ↥L2;  er : ∀ (t : ℝ), rho (a + ↑t • η) (a + ↑t • η) = rho a a + ↑t • (r + ↑t • rho η η)
  --> hr : (… + g * (inner ℂ (rho a a) r).re - 2 * μ * (inner ℂ (J a) (J η)).re) ^ 2 ≤ 4 * ε ^ 2 * ‖J η‖ ^ 2
  have eQ (t : ℝ) := congrArg (fun v => ‖v‖ ^ 2) (er t)
  --> eQ : ∀ (t : ℝ), ‖rho (a + ↑t • η) (a + ↑t • η)‖ ^ 2 = ‖rho a a + ↑t • (r + ↑t • rho η η)‖ ^ 2
  simp only [norm_line, inner_add_right, inner_smul_right, add_re, re_ofReal_mul] at eQ
  --> eQ : ∀ (t : ℝ), ‖rho (a + ↑t • η) (a + ↑t • η)‖ ^ 2 = ‖rho a a‖ ^ 2 + 2 * t * ((inner ℂ (rho a a) r).re + t * (inner ℂ (rho a a) (rho η η)).re) + t ^ 2 * (‖r‖ ^ 2 + 2 * t * (inner ℂ r (rho η η)).re + t ^ 2 * ‖rho η η‖ ^ 2)
  have pos2 := (sq_nonneg _).trans_eq (norm_line r (rho η η) 1)
  --> pos2 : 0 ≤ ‖r‖ ^ 2 + 2 * 1 * (inner ℂ r (rho η η)).re + 1 ^ 2 * ‖rho η η‖ ^ 2
  have eD (t l : ℝ) : ‖J ((l : ℂ) • (a + (t : ℂ) • η) - a)‖ ^ 2 =
      ‖J ((l : ℂ) • (a + (t : ℂ) • η))‖ ^ 2 + 1 - 2 * l * (1 + t * (inner ℂ (J a) (J η)).re) := by
    have : (inner ℂ (J a) (J a)).re = 1 := ha ▸ inner_self_eq_norm_sq (𝕜 := ℂ) _
    rw [map_sub, norm_sub_rev, norm_sub_sq (𝕜 := ℂ), ha]
    --> ⊢ 1 - 2 * RCLike.re (inner ℂ (J a) (J (↑l • (a + ↑t • η)))) + ‖J (↑l • (a + ↑t • η))‖ ^ 2 = …
    simp only [map_smul, map_add, inner_add_right, inner_smul_right, RCLike.re_to_complex, add_re, re_ofReal_mul, this]; /-> ⊢ 1 - 2 * (l * (1 + t * (inner ℂ (J a) (J η)).re)) + ‖↑l • (J a + ↑t • J η)‖ ^ 2 = ‖↑l • (J a + ↑t • J η)‖ ^ 2 + 1 - … -/ ring
  have one : a + η = a + ((1 : ℝ) : ℂ) • η := by simp
  rw [one] at hb hlt
  --> hb : ‖J (a + ↑1 • η)‖ ^ 2 = 1;  hlt : En g Ω β (a + ↑1 • η) < En g Ω β a - ε ^ 2 / c
  simp only [eD, En_smul, J_smul, norm_real, Real.norm_eq_abs, sq_abs] at H
  --> H : ∀ (t l : ℝ), 0 < l → t ^ 2 * ‖J η‖ ^ 2 = x → l ^ 2 * ‖J (a + ↑t • η)‖ ^ 2 = 1 → l ^ 2 * (‖(Hm Ω β) (a + ↑t • η)‖ ^ 2 / 2) + (l ^ 2) ^ 2 * (g / 2 * ‖rho (a + ↑t • η) (a + ↑t • η)‖ ^ 2) ≤ … → l ^ 2 * ‖J (a + ↑t • η)‖ ^ 2 + 1 - 2 * l * (1 + t * (inner ℂ (J a) (J η)).re) < 0.97 * x
  simp only [En, eN, eH, eQ, ha] at H hb hlt hμ E0
  --> hμ : μ = ‖(Hm Ω β) a‖ ^ 2 / 2 + g / 2 * ‖rho a a‖ ^ 2 + g / 2 * ‖rho a a‖ ^ 2
  --> E0 : 0 ≤ ‖(Hm Ω β) a‖ ^ 2 / 2 + g / 2 * ‖rho a a‖ ^ 2
  --> hb : 1 + 2 * 1 * (inner ℂ (J a) (J η)).re + 1 ^ 2 * ‖J η‖ ^ 2 = 1
  --> hlt : (‖(Hm Ω β) a‖ ^ 2 + 2 * 1 * (inner ℂ ((Hm Ω β) a) ((Hm Ω β) η)).re + 1 ^ 2 * ‖(Hm Ω β) η‖ ^ 2) / 2 + g / 2 * (‖rho a a‖ ^ 2 + 2 * 1 * ((inner ℂ (rho a a) r).re + 1 * (inner ℂ (rho a a) (rho η η)).re) + 1 ^ 2 * (‖r‖ ^ 2 + 2 * 1 * (inner ℂ r (rho η η)).re + 1 ^ 2 * ‖rho η η‖ ^ 2)) < ‖(Hm Ω β) a‖ ^ 2 / 2 + g / 2 * ‖rho a a‖ ^ 2 - ε ^ 2 / c
  have n1 : (inner ℂ (J a) (J η)).re = -‖J η‖ ^ 2 / 2 := by linarith
  rw [n1] at H hr
  --> hr : (… - 2 * μ * (-‖J η‖ ^ 2 / 2)) ^ 2 ≤ 4 * ε ^ 2 * ‖J η‖ ^ 2
  have e0 := sq_nonneg ‖J η‖
  --> e0 : 0 ≤ ‖J η‖ ^ 2
  have h20 := sq_nonneg ‖Hm Ω β η‖
  --> h20 : 0 ≤ ‖(Hm Ω β) η‖ ^ 2
  clear eN eH eQ eD er one n1 hb ha
  generalize ‖J η‖ ^ 2 = e, ‖Hm Ω β a‖ ^ 2 = h0, (inner ℂ (Hm Ω β a) (Hm Ω β η)).re = h1, ‖Hm Ω β η‖ ^ 2 = h2,
    ‖rho a a‖ ^ 2 = q0, (inner ℂ (rho a a) r).re = q1, (inner ℂ (rho a a) (rho η η)).re = q2, ‖r‖ ^ 2 = q2',
    (inner ℂ r (rho η η)).re = q3, ‖rho η η‖ ^ 2 = q4 at *
  --> e h0 h1 h2 q0 q1 q2 q2' q3 q4 : ℝ;  hμ : μ = h0 / 2 + g / 2 * q0 + g / 2 * q0;  hx : e ≤ x
  --> E0 : 0 ≤ h0 / 2 + g / 2 * q0;  lad : h2 ≤ 2 * (μ + c) * e → q4 ≤ (μ + c) * e ^ 2;  pos : 0 ≤ q2
  --> hr : (h1 + g * q1 - 2 * μ * (-e / 2)) ^ 2 ≤ 4 * ε ^ 2 * e;  pos2 : 0 ≤ q2' + 2 * 1 * q3 + 1 ^ 2 * q4
  --> H : ∀ (t l : ℝ), 0 < l → t ^ 2 * e = x → l ^ 2 * (1 + 2 * t * (-e / 2) + t ^ 2 * e) = 1 → l ^ 2 * ((h0 + 2 * t * h1 + t ^ 2 * h2) / 2) + (l ^ 2) ^ 2 * (g / 2 * (q0 + 2 * t * (q1 + t * q2) + t ^ 2 * (q2' + 2 * t * q3 + t ^ 2 * q4))) ≤ h0 / 2 + g / 2 * q0 + … → l ^ 2 * (1 + 2 * t * (-e / 2) + t ^ 2 * e) + 1 - 2 * l * (1 + t * (-e / 2)) < 0.97 * x
  --> hlt : (h0 + 2 * 1 * h1 + 1 ^ 2 * h2) / 2 + g / 2 * (q0 + 2 * 1 * (q1 + 1 * q2) + 1 ^ 2 * (q2' + 2 * 1 * q3 + 1 ^ 2 * q4)) < h0 / 2 + g / 2 * q0 - ε ^ 2 / c
  --> e0 : 0 ≤ e;  h20 : 0 ≤ h2
  have am : -(h1 + g * q1 - 2 * μ * (-e / 2)) ≤ c * e + ε ^ 2 / c := le_of_sq_le_sq (by
    --> ⊢ (-(h1 + g * q1 - 2 * μ * (-e / 2))) ^ 2 ≤ (c * e + ε ^ 2 / c) ^ 2
    have : c * e * (ε ^ 2 / c) = ε ^ 2 * e := by field_simp
    linarith [sq_nonneg (c * e - ε ^ 2 / c)]) (by positivity)
  have hh : h2 / 2 - μ * e + g / 2 * (2 * q2 + q2' + 2 * q3 + q4) < c * e := by linarith
  have hk : h2 < 2 * (μ + c) * e := by linarith [mul_nonneg hg pos, mul_nonneg hg pos2]
  have he : 0 < e := pos_of_mul_pos_right (h20.trans_lt hk) (by positivity)
  obtain ⟨t, ht, t1, hF⟩ := quartic_line (K := (g / 2 + 1) * (μ + c))
    (p4 := g / 2 * q4 + (h2 / 2 - (h0 / 2 + g / 2 * q0) * e) * e)
    (p3 := g * q3 + (h1 - h2 / 2 + 2 * (h0 / 2 + g / 2 * q0) * e) * e) he hx (by linarith) hε (by positivity) hr hh.le
    (by linarith [mul_le_mul_of_nonneg_left (lad hk.le) hg, mul_le_mul_of_nonneg_right hk.le e0, mul_nonneg E0 (sq_nonneg e)])
  --> t : ℝ;  ht : t ^ 2 * e = x;  t1 : |t| ≤ t ^ 2
  --> hF : (h1 + g * q1 - 2 * μ * (-e / 2)) * t + t ^ 2 * (h2 / 2 - μ * e + g / 2 * (2 * q2 + q2' + 2 * q3 + q4) + (g * q3 + (h1 - h2 / 2 + 2 * (h0 / 2 + g / 2 * q0) * e) * e) * (t - 1) + (g / 2 * q4 + (h2 / 2 - (h0 / 2 + g / 2 * q0) * e) * e) * (t ^ 2 - 1)) ≤ 2 * ε + c * x + (g / 2 + 1) * (μ + c) * x ^ 2
  have te := abs_le.1 (show |t * e| ≤ x by rw [← ht, abs_mul, abs_of_pos he]; /-> ⊢ |t| * e ≤ t ^ 2 * e -/ gcongr)
  --> te : -x ≤ t * e ∧ t * e ≤ x
  obtain ⟨N, hN⟩ : ∃ N, N = 1 + 2 * t * (-e / 2) + t ^ 2 * e := ⟨_, rfl⟩
  have N1 : 1 ≤ N := by linarith
  obtain ⟨l, l0, hl⟩ : ∃ l, 0 < l ∧ l ^ 2 * N = 1 :=
    ⟨(√N)⁻¹, by positivity, by rw [inv_pow, Real.sq_sqrt (by linarith)]; /-> ⊢ N⁻¹ * N = 1 -/ field_simp⟩
  have x0 : 0 < x := by linarith
  have := H t l l0 ht (hN ▸ hl) (by
    --> ⊢ l ^ 2 * ((h0 + 2 * t * h1 + t ^ 2 * h2) / 2) + (l ^ 2) ^ 2 * (g / 2 * (q0 + 2 * t * (q1 + t * q2) + t ^ 2 * (q2' + 2 * t * q3 + t ^ 2 * q4))) ≤ h0 / 2 + g / 2 * q0 + (2 * ε + c * x + (g / 2 + 1) * (μ + c) * x ^ 2)
    have b0 : 0 ≤ 2 * ε + c * x + (g / 2 + 1) * (μ + c) * x ^ 2 := by positivity
    generalize 2 * ε + c * x + (g / 2 + 1) * (μ + c) * x ^ 2 = b at *
    --> b : ℝ;  H : ∀ (t l : ℝ), 0 < l → t ^ 2 * e = x → … → … ≤ h0 / 2 + g / 2 * q0 + b → …
    --> hF : (h1 + g * q1 - 2 * μ * (-e / 2)) * t + t ^ 2 * (h2 / 2 - μ * e + g / 2 * (2 * q2 + q2' + 2 * q3 + q4) + (g * q3 + (h1 - h2 / 2 + 2 * (h0 / 2 + g / 2 * q0) * e) * e) * (t - 1) + (g / 2 * q4 + (h2 / 2 - (h0 / 2 + g / 2 * q0) * e) * e) * (t ^ 2 - 1)) ≤ b
    --> b0 : 0 ≤ b  ⊢ … ≤ h0 / 2 + g / 2 * q0 + b
    have sc (A B : ℝ) : N ^ 2 * (l ^ 2 * A + (l ^ 2) ^ 2 * B) = N * A + B := by
      linear_combination (N * A + (l ^ 2 * N + 1) * B) * hl
    refine le_of_mul_le_mul_left ?_ (by positivity : 0 < N ^ 2)
    --> ⊢ N ^ 2 * (… + …) ≤ N ^ 2 * (h0 / 2 + g / 2 * q0 + b)
    have := mul_le_mul_of_nonneg_right (one_le_pow₀ (n := 2) N1) b0
    --> this : 1 * b ≤ N ^ 2 * b
    rw [sc]; rw [hN] at this ⊢; rw [hμ] at hF
    --> hF : (h1 + g * q1 - 2 * (h0 / 2 + g / 2 * q0 + g / 2 * q0) * (-e / 2)) * t + t ^ 2 * (h2 / 2 - (h0 / 2 + g / 2 * q0 + g / 2 * q0) * e + … + … + …) ≤ b
    --> this : 1 * b ≤ (1 + 2 * t * (-e / 2) + t ^ 2 * e) ^ 2 * b
    --> ⊢ (1 + 2 * t * (-e / 2) + t ^ 2 * e) * … + g / 2 * … ≤ (1 + 2 * t * (-e / 2) + t ^ 2 * e) ^ 2 * (h0 / 2 + g / 2 * q0 + b)
    linarith)
  --> this : l ^ 2 * (1 + 2 * t * (-e / 2) + t ^ 2 * e) + 1 - 2 * l * (1 + t * (-e / 2)) < 0.97 * x
  rw [← hN, hl] at this
  --> this : 1 + 1 - 2 * l * (1 + t * (-e / 2)) < 0.97 * x
  have a1 : 1 - 0.97 * x < l ^ 2 * (1 + t * (-e / 2)) ^ 2 := by linarith [sq_nonneg (1 - l * (1 + t * (-e / 2)))]
  have a2 := mul_lt_mul_of_pos_left a1 (by linarith : 0 < N)
  --> a2 : N * (1 - 0.97 * x) < N * (l ^ 2 * (1 + t * (-e / 2)) ^ 2)
  rw [← mul_assoc, mul_comm N (l ^ 2), hl] at a2
  --> a2 : N * (1 - 0.97 * x) < 1 * (1 + t * (-e / 2)) ^ 2
  have a3 := sq_le_sq' te.1 te.2
  --> a3 : (t * e) ^ 2 ≤ x ^ 2
  linarith [mul_le_mul_of_nonneg_right (show N ≤ 1.02 by linarith) x0.le, mul_le_mul_of_nonneg_right x1 x0.le]

/-- A bound for compactly supported states holds for all decaying ones. -/
theorem cutoff {g Ω β b : ℝ} (H : ∀ ψ : V, HasCompactSupport ψ.1 → ‖J ψ‖ ^ 2 = 1 → b ≤ En g Ω β ψ)
    (ψ : V) (hψ : ‖J ψ‖ ^ 2 = 1) : b ≤ En g Ω β ψ := by
  obtain ⟨χ, cc, sm, c1⟩ : ∃ χ : ℂ → ℂ, HasCompactSupport χ ∧ ContDiff ℝ ∞ χ ∧ χ 0 = 1 := by
    let B : ContDiffBump (0 : ℂ) := ⟨1, 2, by norm_num, by norm_num⟩
    exact ⟨fun z => B z, B.hasCompactSupport.comp_left (g := ofReal) rfl, ofRealCLM.contDiff.comp B.contDiff,
      by simp [B.one_of_mem_closedBall (x := 0) (by simp [B])]⟩
  have sχ : S 0 χ := S.compact sm cc
  let ε (n : ℕ) : ℂ := 1 / (n + 1)
  have ε0 : Tendsto ε atTop (𝓝 0) := tendsto_one_div_add_atTop_nhds_zero_nat
  have ε1 (n) : ‖ε n‖ ≤ 1 := by
    simp only [ε, one_div, norm_inv]; /-> ⊢ ‖↑n + 1‖⁻¹ ≤ 1 -/ exact inv_le_one_of_one_le₀ (by norm_cast; /-> ⊢ 1 ≤ n + 1 -/ simp)
  have cn (n) : HasCompactSupport fun z => χ (ε n * z) * ψ.1 z :=
    (cc.comp_smul (c := ε n) (one_div_ne_zero (Nat.cast_add_one_ne_zero n))).mul_right
  let φ (n) : V := ⟨fun z => χ (ε n * z) * ψ.1 z, S.compact (k := -4) ((sm.comp (by fun_prop)).mul (s4 ψ).smooth) (cn n)⟩
  have dom {A B F : ℂ → ℂ} (hA : S 0 A) (A1 : A 0 = 1) (hB : S 0 B) (hF : S (-2) F) :
      Tendsto (fun n => ∫ z, ‖A (ε n * z) * F z + ε n * B (ε n * z) * ψ.1 z‖ ^ 2) atTop (𝓝 (‖T F‖ ^ 2)) := by
    obtain ⟨C, C0, hC⟩ := hA.bd
    --> C : ℝ;  C0 : 0 ≤ C;  hC : ∀ (z : ℂ), ‖A z‖ ≤ C * (1 + ‖z‖) ^ 0
    obtain ⟨C', C0', hC'⟩ := hB.bd
    --> C' : ℝ;  C0' : 0 ≤ C';  hC' : ∀ (z : ℂ), ‖B z‖ ≤ C' * (1 + ‖z‖) ^ 0
    simp only [zpow_zero, mul_one] at hC hC'
    --> hC : ∀ (z : ℂ), ‖A z‖ ≤ C;  hC' : ∀ (z : ℂ), ‖B z‖ ≤ C'
    have := hA.cont; have := hB.cont; have := hF.cont; have := (s4 ψ).cont
    --> this✝² : Continuous A;  this✝¹ : Continuous B;  this✝ : Continuous F;  this : Continuous ↑ψ
    rw [T_norm hF]
    --> ⊢ Tendsto … atTop (𝓝 (∫ (z : ℂ), ‖F z‖ ^ 2))
    refine tendsto_integral_of_dominated_convergence (fun z => 2 * C ^ 2 * ‖F z‖ ^ 2 + 2 * C' ^ 2 * ‖ψ.1 z‖ ^ 2)
      (fun n => Continuous.aestronglyMeasurable (by fun_prop)) ((hF.int2.const_mul _).add ((s2 ψ).int2.const_mul _))
      (fun n => ae_of_all _ fun z => ?_) (ae_of_all _ fun z => ?_)
    --> n : ℕ;  z : ℂ
    --> ⊢ ‖‖A (ε n * z) * F z + ε n * B (ε n * z) * ↑ψ z‖ ^ 2‖ ≤ 2 * C ^ 2 * ‖F z‖ ^ 2 + 2 * C' ^ 2 * ‖↑ψ z‖ ^ 2
    · have : ‖A (ε n * z) * F z + ε n * B (ε n * z) * ψ.1 z‖ ≤ C * ‖F z‖ + 1 * C' * ‖ψ.1 z‖ :=
        (norm_add_le _ _).trans (by simp only [norm_mul]; gcongr; /-> ⊢ ‖A (ε n * z)‖ ≤ C -/ exacts [hC _, ε1 n, hC' _])
      rw [norm_pow, norm_norm]
      --> ⊢ ‖A (ε n * z) * F z + ε n * B (ε n * z) * ↑ψ z‖ ^ 2 ≤ 2 * C ^ 2 * ‖F z‖ ^ 2 + 2 * C' ^ 2 * ‖↑ψ z‖ ^ 2
      linarith [pow_le_pow_left₀ (norm_nonneg _) this 2, sq_nonneg (C * ‖F z‖ - C' * ‖ψ.1 z‖)]
    --> z : ℂ  ⊢ Tendsto (fun n => ‖A (ε n * z) * F z + ε n * B (ε n * z) * ↑ψ z‖ ^ 2) atTop (𝓝 (‖F z‖ ^ 2))
    · exact (Continuous.tendsto' (f := fun e => ‖A (e * z) * F z + e * B (e * z) * ψ.1 z‖ ^ 2) (by fun_prop) 0 _ (by simp [A1])).comp ε0
  have tN : Tendsto (fun n => ‖J (φ n)‖ ^ 2) atTop (𝓝 1) := by
    rw [← hψ]; /-> ⊢ Tendsto (fun n => ‖J (φ n)‖ ^ 2) atTop (𝓝 (‖J ψ‖ ^ 2)) -/ exact (dom sχ c1 S.zero (s2 ψ)).congr fun n => by rw [J_norm]; /-> n : ℕ  ⊢ ∫ (z : ℂ), ‖χ (ε n * z) * ↑ψ z + ε n * 0 * ↑ψ z‖ ^ 2 = ∫ (z : ℂ), ‖↑(φ n) z‖ ^ 2 -/ simp [φ]
  have tQ : Tendsto (fun n => ‖rho (φ n) (φ n)‖ ^ 2) atTop (𝓝 (‖rho ψ ψ‖ ^ 2)) :=
    (dom (sχ.mul sχ) (by simp [c1]) S.zero (srho ψ ψ)).congr fun n => by
      --> n : ℕ
      --> ⊢ ∫ (z : ℂ), ‖χ (ε n * z) * χ (ε n * z) * ((starRingEnd ℂ) (↑ψ z) * ↑ψ z) + ε n * 0 * ↑ψ z‖ ^ 2 = ‖rho (φ n) (φ n)‖ ^ 2
      rw [rho_norm]; congr 1; ext z; simp [φ]; /-> z : ℂ  ⊢ (‖χ (ε n * z)‖ * ‖χ (ε n * z)‖ * (‖↑ψ z‖ * ‖↑ψ z‖)) ^ 2 = (‖χ (ε n * z)‖ * ‖↑ψ z‖) ^ 4 -/ ring
  have tH : Tendsto (fun n => ‖Hm Ω β (φ n)‖ ^ 2) atTop (𝓝 (‖Hm Ω β ψ‖ ^ 2)) := by
    simp only [PiLp.norm_sq_eq_of_L2, Hm_apply]
    --> ⊢ Tendsto (fun n => ∑ i, ‖T (Dm (vs i) (cs Ω β i) ↑(φ n))‖ ^ 2) atTop (𝓝 (∑ i, ‖T (Dm (vs i) (cs Ω β i) ↑ψ)‖ ^ 2))
    refine tendsto_finsetSum _ fun i _ => (dom sχ c1 (sχ.der (vs i)) ((s4 ψ).dm _ _)).congr fun n => ?_
    --> i : Fin 4;  x✝ : i ∈ univ;  n : ℕ
    --> ⊢ ∫ (z : ℂ), ‖χ (ε n * z) * Dm (vs i) (cs Ω β i) (↑ψ) z + ε n * D (vs i) χ (ε n * z) * ↑ψ z‖ ^ 2 = …
    rw [T_norm ((s4 (φ n)).dm _ _)]; congr 1; ext z; congr 2
    --> z : ℂ  ⊢ … = Dm (vs i) (cs Ω β i) (↑(φ n)) z
    have : D (ε n * vs i) χ (ε n * z) = ε n * D (vs i) χ (ε n * z) := by
      simpa [D, ε] using (fderiv ℝ χ (ε n * z)).map_smul (1 / (n + 1) : ℝ) (vs i)
    simp only [φ, Dm, ((sχ.hd.comp (HD.scale (ε n))).mul (s4 ψ).hd).2, this]; /-> ⊢ χ (ε n * z) * (D (vs i) (↑ψ) z + I * (lin (cs Ω β i) z * ↑ψ z)) + ε n * D (vs i) χ (ε n * z) * ↑ψ z = ε n * D (vs i) χ (ε n * z) * ↑ψ z + χ (ε n * z) * D (vs i) (↑ψ) z + I * (lin (cs Ω β i) z * (χ (ε n * z) * ↑ψ z)) -/ ring
  have lim := ((tN.inv₀ one_ne_zero).mul (tH.div_const 2)).add (((tN.inv₀ one_ne_zero).pow 2).mul (tQ.const_mul (g / 2)))
  --> lim : Tendsto (fun x => (‖J (φ x)‖ ^ 2)⁻¹ * (‖(Hm Ω β) (φ x)‖ ^ 2 / 2) + (‖J (φ x)‖ ^ 2)⁻¹ ^ 2 * (g / 2 * ‖rho (φ x) (φ x)‖ ^ 2)) atTop (𝓝 (1⁻¹ * (‖(Hm Ω β) ψ‖ ^ 2 / 2) + 1⁻¹ ^ 2 * (g / 2 * ‖rho ψ ψ‖ ^ 2)))
  simp only [inv_one, one_pow, one_mul] at lim
  --> lim : Tendsto … atTop (𝓝 (‖(Hm Ω β) ψ‖ ^ 2 / 2 + g / 2 * ‖rho ψ ψ‖ ^ 2))
  refine ge_of_tendsto lim ?_
  --> ⊢ ∀ᶠ (c : ℕ) in atTop, b ≤ (‖J (φ c)‖ ^ 2)⁻¹ * (‖(Hm Ω β) (φ c)‖ ^ 2 / 2) + (‖J (φ c)‖ ^ 2)⁻¹ ^ 2 * (g / 2 * ‖rho (φ c) (φ c)‖ ^ 2)
  filter_upwards [tN.eventually (lt_mem_nhds one_pos)] with n hn
  --> n : ℕ;  hn : 0 < ‖J (φ n)‖ ^ 2
  --> ⊢ b ≤ (‖J (φ n)‖ ^ 2)⁻¹ * (‖(Hm Ω β) (φ n)‖ ^ 2 / 2) + (‖J (φ n)‖ ^ 2)⁻¹ ^ 2 * (g / 2 * ‖rho (φ n) (φ n)‖ ^ 2)
  have e : ‖((‖J (φ n)‖⁻¹ : ℝ) : ℂ)‖ ^ 2 = (‖J (φ n)‖ ^ 2)⁻¹ := by simp
  have := H (((‖J (φ n)‖⁻¹ : ℝ) : ℂ) • φ n) ((cn n).mul_left (f := fun _ => _)) (by rw [J_smul, e, inv_mul_cancel₀ hn.ne'])
  --> this : b ≤ En g Ω β (↑‖J (φ n)‖⁻¹ • φ n)
  rwa [En_smul, e] at this

end GP
end

/-! # Trigonometric polynomials, their quadrature, and stereographic coordinates -/
noncomputable section
namespace GP
open MeasureTheory Complex ComplexConjugate Finset Numerics
open scoped Real

def ee (x : ℝ) : ℂ := cexp (x * I)
lemma ee_add (x y : ℝ) : ee (x + y) = ee x * ee y := by simp [ee, add_mul, exp_add]
lemma ee_conj (x : ℝ) : conj (ee x) = ee (-x) := by simp [ee, ← exp_conj]
@[simp] lemma ee_re (x : ℝ) : (ee x).re = Real.cos x := exp_ofReal_mul_I_re x
@[simp] lemma ee_im (x : ℝ) : (ee x).im = Real.sin x := exp_ofReal_mul_I_im x
@[simp] lemma ee_norm (x : ℝ) : ‖ee x‖ = 1 := norm_exp_ofReal_mul_I x

/-- A trigonometric polynomial with frequencies from `a` to `b`. -/
def Tr (a b : ℤ) (f : ℝ → ℂ) : Prop := f ∈ AddSubmonoid.closure {f : ℝ → ℂ | ∃ c : ℂ, ∃ k : ℤ, a ≤ k ∧ k ≤ b ∧ f = fun x => c * ee (k * x)}

section
variable {a b a' b' : ℤ} {f h : ℝ → ℂ}
lemma Tr.base (c : ℂ) (k : ℤ) (h1 : a ≤ k) (h2 : k ≤ b) : Tr a b fun x => c * ee (k * x) :=
  AddSubmonoid.subset_closure ⟨c, k, h1, h2, rfl⟩
lemma Tr.zero : Tr a b fun _ => 0 := AddSubmonoid.zero_mem _
lemma Tr.add (p : Tr a b f) (q : Tr a b h) : Tr a b fun x => f x + h x := AddSubmonoid.add_mem _ p q
lemma Tr.ind (p : Tr a b f) (P : (ℝ → ℂ) → Prop) (h1 : ∀ (c : ℂ) (k : ℤ), a ≤ k → k ≤ b → P fun x => c * ee (k * x))
    (h2 : P fun _ => 0) (h3 : ∀ f h, P f → P h → P fun x => f x + h x) : P f :=
  AddSubmonoid.closure_induction (motive := fun f _ => P f) (by rintro _ ⟨c, k, x, y, rfl⟩; exact h1 c k x y) h2 (fun f h _ _ => h3 f h) p
lemma Tr.congr (p : Tr a b f) (e : ∀ x, f x = h x) : Tr a b h := funext e ▸ p
lemma Tr.mul {A B} (p : Tr a b f) (q : Tr a' b' h) (hA : A ≤ a + a' := by omega) (hB : b + b' ≤ B := by omega) :
    Tr A B fun x => f x * h x :=
  p.ind (fun f => Tr A B fun x => f x * h x) (fun c k _ _ => q.ind (fun h => Tr A B fun x => c * ee (k * x) * h x)
    (fun c' k' _ _ => (Tr.base (c * c') (k + k') (by omega) (by omega)).congr fun x => by simp [add_mul, ee_add]; /-> ⊢ c * c' * (ee (↑k * x) * ee (↑k' * x)) = c * ee (↑k * x) * (c' * ee (↑k' * x)) -/ ring)
    (Tr.zero.congr (by simp)) fun _ _ u v => (u.add v).congr fun _ => by ring)
    (Tr.zero.congr (by simp)) fun _ _ u v => (u.add v).congr fun _ => by ring
lemma Tr.const (c : ℂ) : Tr 0 0 fun _ => c := (Tr.base c 0 le_rfl le_rfl).congr (by simp [ee])
lemma Tr.mono {A B} (p : Tr a b f) (hA : A ≤ a := by omega) (hB : b ≤ B := by omega) : Tr A B f :=
  (p.mul (Tr.const 1)).congr (by simp)
lemma Tr.cmul (p : Tr a b f) (c : ℂ) : Tr a b fun x => c * f x := (Tr.const c).mul p
lemma Tr.cj (p : Tr a b f) : Tr (-b) (-a) fun x => conj (f x) :=
  p.ind (fun f => Tr (-b) (-a) fun x => conj (f x)) (fun c k _ _ => (Tr.base (conj c) (-k) (by omega) (by omega)).congr (by simp [ee_conj]))
    (Tr.zero.congr (by simp)) fun _ _ u v => (u.add v).congr (by simp)
lemma Tr.sum {F : ℕ → ℝ → ℂ} {N} (p : ∀ j < N, Tr a b (F j)) : Tr a b fun x => ∑ j ∈ range N, F j x :=
  Tr.congr (AddSubmonoid.sum_mem _ (t := range N) fun j hj => p j (mem_range.1 hj)) (by simp)
lemma Tr.sq {d : ℤ} (p : Tr a b f) (hd : b - a ≤ d := by omega) : Tr (-d) d fun x => (‖f x‖ ^ 2 : ℝ) :=
  (p.cj.mul p).congr (by simp [conj_mul'])
end

abbrev TR (d : ℕ) (f : ℝ → ℝ) : Prop := Tr (-d) d fun x => f x

section
variable {d d' : ℕ} {f h : ℝ → ℝ}
lemma TR.congr (p : TR d f) (e : ∀ x, f x = h x) : TR d h := funext e ▸ p
lemma TR.mul {e} (p : TR d f) (q : TR d' h) (he : d + d' ≤ e := by omega) : TR e fun x => f x * h x := (Tr.mul p q).congr (by simp)
lemma TR.add (p : TR d f) (q : TR d h) : TR d fun x => f x + h x := (Tr.add p q).congr (by simp)
lemma TR.const (c : ℝ) : TR d fun _ => c := (Tr.const c).mono
lemma TR.mono (p : TR d f) (he : d ≤ d' := by omega) : TR d' f := Tr.mono p
lemma TR.cmul (p : TR d f) (c : ℝ) : TR d fun x => c * f x := (TR.const (d := 0) c).mul p
lemma TR.sum {F : ℕ → ℝ → ℝ} {N} (p : ∀ j < N, TR d (F j)) : TR d fun x => ∑ j ∈ range N, F j x := (Tr.sum p).congr (by simp)
lemma TR.pow (p : TR 1 f) (n : ℕ) : TR n fun x => f x ^ n := by
  induction n with
  --> ⊢ TR 0 fun x => f x ^ 0
  | zero => exact (TR.const 1).congr (by simp)
  --> ih : TR n fun x => f x ^ n  ⊢ TR (n + 1) fun x => f x ^ (n + 1)
  | succ n ih => exact (ih.mul p).congr fun _ => (pow_succ _ _).symm
lemma TR.cos : TR 1 Real.cos := ((Tr.base (1 / 2) 1 (by omega) (by omega)).add (Tr.base (1 / 2) (-1) (by omega) (by omega))).congr
  fun x => by apply Complex.ext <;> simp [-ofReal_cos]; /-> ⊢ 2⁻¹ * Real.cos x + 2⁻¹ * Real.cos x = Real.cos x -/ ring
lemma TR.sin : TR 1 Real.sin := ((Tr.base (-I / 2) 1 (by omega) (by omega)).add (Tr.base (I / 2) (-1) (by omega) (by omega))).congr
  fun x => by apply Complex.ext <;> simp [-ofReal_sin] <;> ring
lemma TR.y : TR 1 fun x => 1 + Real.cos x := (TR.const 1).add TR.cos
lemma TR.poly {P : Polynomial ℝ} (h : P.natDegree ≤ d) : TR d fun x => P.eval (Real.cos x) :=
  (TR.sum (N := d + 1) fun k _ => ((TR.cos.pow k).cmul (P.coeff k)).mono).congr fun _ => (P.eval_eq_sum_range' (by omega) _).symm

/-- A rule that is exact for cosines is exact for even trigonometric polynomials. -/
lemma TR.quad (p : TR d f) (ev : ∀ x, f (-x) = f x) {ω : ℝ → ℝ} (hω : Continuous ω) {x0 x1 s : ℝ} {N} {W X : ℕ → ℝ}
    (H : ∀ k ≤ d, ∫ x in x0..x1, Real.cos (k * (s * x)) * ω x = ∑ q ∈ range N, W q * Real.cos (k * X q)) :
    ∫ x in x0..x1, f (s * x) * ω x = ∑ q ∈ range N, W q * f (X q) := by
  have := p.ind (fun f => Continuous f ∧ ∫ x in x0..x1, ((f (s * x)).re + (f (-(s * x))).re) / 2 * ω x =
    ∑ q ∈ range N, W q * (((f (X q)).re + (f (-X q)).re) / 2)) (fun c k _ _ => ⟨by unfold ee; fun_prop, by
      --> c : ℂ;  k : ℤ;  x✝¹ : -↑d ≤ k;  x✝ : k ≤ ↑d
      --> ⊢ ∫ (x : ℝ) in x0..x1, (((fun x => c * ee (↑k * x)) (s * x)).re + ((fun x => c * ee (↑k * x)) (-(s * x))).re) / 2 * ω x = ∑ q ∈ range N, W q * ((((fun x => c * ee (↑k * x)) (X q)).re + ((fun x => c * ee (↑k * x)) (-X q)).re) / 2)
      have e (x : ℝ) : ((c * ee (k * x)).re + (c * ee (k * -x)).re) / 2 = c.re * Real.cos (k.natAbs * x) := by
        rcases abs_choice (k : ℝ) with h | h <;> simp [Nat.cast_natAbs, h]
      simp only [e, mul_assoc, intervalIntegral.integral_const_mul, H k.natAbs (by omega), mul_sum]
      --> ⊢ ∑ i ∈ range N, c.re * (W i * Real.cos (↑k.natAbs * X i)) = ∑ x ∈ range N, W x * (c.re * Real.cos (↑k.natAbs * X x))
      simp only [mul_left_comm c.re]⟩)
    ⟨continuous_const, by simp⟩ fun f h ⟨a, b⟩ ⟨c, d⟩ => ⟨a.add c, by
      --> p : TR d✝ f✝;  ev : ∀ (x : ℝ), f✝ (-x) = f✝ x
      --> H : ∀ k ≤ d✝, ∫ (x : ℝ) in x0..x1, Real.cos (↑k * (s * x)) * ω x = ∑ q ∈ range N, W q * Real.cos (↑k * X q)
      --> f h : ℝ → ℂ
      --> x✝¹ : Continuous f ∧ ∫ (x : ℝ) in x0..x1, ((f (s * x)).re + (f (-(s * x))).re) / 2 * ω x = ∑ q ∈ range N, W q * (((f (X q)).re + (f (-X q)).re) / 2)
      --> x✝ : Continuous h ∧ ∫ (x : ℝ) in x0..x1, ((h (s * x)).re + (h (-(s * x))).re) / 2 * ω x = ∑ q ∈ range N, W q * (((h (X q)).re + (h (-X q)).re) / 2)
      --> a : Continuous f
      --> b : ∫ (x : ℝ) in x0..x1, ((f (s * x)).re + (f (-(s * x))).re) / 2 * ω x = ∑ q ∈ range N, W q * (((f (X q)).re + (f (-X q)).re) / 2)
      --> c : Continuous h
      --> d : ∫ (x : ℝ) in x0..x1, ((h (s * x)).re + (h (-(s * x))).re) / 2 * ω x = ∑ q ∈ range N, W q * (((h (X q)).re + (h (-X q)).re) / 2)
      --> ⊢ ∫ (x : ℝ) in x0..x1, (((fun x => f x + h x) (s * x)).re + ((fun x => f x + h x) (-(s * x))).re) / 2 * ω x = ∑ q ∈ range N, W q * ((((fun x => f x + h x) (X q)).re + ((fun x => f x + h x) (-X q)).re) / 2)
      have := congrArg₂ (· + ·) b d
      --> this : (∫ (x : ℝ) in x0..x1, ((f (s * x)).re + (f (-(s * x))).re) / 2 * ω x) + ∫ (x : ℝ) in x0..x1, ((h (s * x)).re + (h (-(s * x))).re) / 2 * ω x = ∑ q ∈ range N, W q * (((f (X q)).re + (f (-X q)).re) / 2) + ∑ q ∈ range N, W q * (((h (X q)).re + (h (-X q)).re) / 2)
      rw [← intervalIntegral.integral_add (Continuous.intervalIntegrable (by fun_prop) _ _) (Continuous.intervalIntegrable (by fun_prop) _ _),
        ← sum_add_distrib] at this
      --> this : ∫ (x : ℝ) in x0..x1, … + … = ∑ x ∈ range N, (W x * (((f (X x)).re + (f (-X x)).re) / 2) + W x * (((h (X x)).re + (h (-X x)).re) / 2))
      refine Eq.trans ?_ (this.trans (rcongr fun _ _ => by simp; ring)); congr 1; ext; simp; /-> ⊢ ((f (s * x✝)).re + (h (s * x✝)).re + ((f (-(s * x✝))).re + (h (-(s * x✝))).re)) / 2 * ω x✝ = ((f (s * x✝)).re + (f (-(s * x✝))).re) / 2 * ω x✝ + ((h (s * x✝)).re + (h (-(s * x✝))).re) / 2 * ω x✝ -/ ring⟩
  --> this : (Continuous fun x => ↑(f x)) ∧ ∫ (x : ℝ) in x0..x1, (((fun x => ↑(f x)) (s * x)).re + ((fun x => ↑(f x)) (-(s * x))).re) / 2 * ω x = ∑ q ∈ range N, W q * ((((fun x => ↑(f x)) (X q)).re + ((fun x => ↑(f x)) (-X q)).re) / 2)
  simpa [ev] using this.2
lemma TR.cont (p : TR d f) : Continuous f :=
  continuous_re.comp (p.ind Continuous (fun _ _ _ _ => by unfold ee; fun_prop) continuous_const fun _ _ a b => a.add b)
end

lemma node_sum {N : ℕ} (k : ℤ) (h : k.natAbs < 2 * N) : ∑ q ∈ range N, Real.cos (k * ang N q) = if k = 0 then (N : ℝ) else 0 := by
  split_ifs with h0
  --> h0 : k = 0  ⊢ ∑ q ∈ range N, Real.cos (↑k * ang N q) = ↑N
  · simp [h0]
  --> h0 : ¬k = 0  ⊢ ∑ q ∈ range N, Real.cos (↑k * ang N q) = 0
  have e (x : ℝ) : Real.cos (k * x) = Real.cos (k.natAbs * x) := by rcases abs_choice (k : ℝ) with h | h <;> simp [Nat.cast_natAbs, h]
  simp only [e]
  --> ⊢ ∑ x ∈ range N, Real.cos (↑k.natAbs * ang N x) = 0
  have k0 : 0 < k.natAbs := by omega
  generalize k.natAbs = n at h k0
  --> n : ℕ;  h : n < 2 * N;  k0 : 0 < n  ⊢ ∑ x ∈ range N, Real.cos (↑n * ang N x) = 0
  have N0 : (N : ℝ) ≠ 0 := by norm_cast; /-> ⊢ ¬N = 0 -/ omega
  by_cases hn : n = N
  --> hn : n = N
  · refine sum_eq_zero fun q _ => Real.cos_eq_zero_iff.2 ⟨2 * q, ?_⟩
    --> q : ℕ;  x✝ : q ∈ range N  ⊢ ↑n * ang N q = (2 * ↑(2 * ↑q) + 1) * π / 2
    rw [hn, ang]; push_cast; field_simp; /-> ⊢ 4 * ↑q + 1 = ↑q * 2 ^ 2 + 1 -/ ring
  --> hn : ¬n = N
  have s : Real.sin (n * π / N) ≠ 0 := by
    rw [Ne, Real.sin_eq_zero_iff]; rintro ⟨j, hj⟩
    --> j : ℤ;  hj : ↑j * π = ↑n * π / ↑N  ⊢ False
    have : j * N = n := by field_simp at hj; /-> hj : ↑j * ↑N = ↑n -/ exact_mod_cast hj
    obtain rfl : j = 1 := by zify at h k0; /-> h : ↑n < 2 * ↑N;  k0 : 0 < ↑n -/ apply le_antisymm <;> nlinarith
    omega
  refine mul_left_cancel₀ (mul_ne_zero two_ne_zero s) ?_
  --> ⊢ 2 * Real.sin (↑n * π / ↑N) * ∑ x ∈ range N, Real.cos (↑n * ang N x) = 2 * Real.sin (↑n * π / ↑N) * 0
  rw [mul_sum, rcongr (g := fun q => Real.sin (n * ang N (q + 1) - n * π / N) - Real.sin (n * ang N q - n * π / N)) fun q _ => by
    --> q : ℕ;  x✝ : q < N
    --> ⊢ 2 * Real.sin (↑n * π / ↑N) * Real.cos (↑n * ang N q) = Real.sin (↑n * ang N (q + 1) - ↑n * π / ↑N) - Real.sin (↑n * ang N q - ↑n * π / ↑N)
    rw [show n * ang N (q + 1) - n * π / N = n * ang N q + n * π / N by unfold ang; push_cast; field_simp; ring, Real.sin_add, Real.sin_sub]; /-> ⊢ … = Real.sin (↑n * ang N q) * Real.cos (↑n * π / ↑N) + Real.cos (↑n * ang N q) * Real.sin (↑n * π / ↑N) - (Real.sin (↑n * ang N q) * Real.cos (↑n * π / ↑N) - Real.cos (↑n * ang N q) * Real.sin (↑n * π / ↑N)) -/ ring,
    sum_range_sub fun q => Real.sin (n * ang N q - n * π / N),
    show n * ang N N - n * π / N = n * ang N 0 - n * π / N + n * (2 * π) by unfold ang; push_cast; field_simp; ring, Real.sin_add_nat_mul_two_pi]
  --> ⊢ Real.sin (↑n * ang N 0 - ↑n * π / ↑N) - Real.sin (↑n * ang N 0 - ↑n * π / ↑N) = 2 * Real.sin (↑n * π / ↑N) * 0
  simp

lemma int_cos (k a : ℤ) : ∫ x in a * π..π, Real.cos (k * x) = if k = 0 then π - a * π else 0 := by
  split_ifs with h
  --> h : k = 0  ⊢ ∫ (x : ℝ) in ↑a * π..π, Real.cos (↑k * x) = π - ↑a * π
  · simp [h]
  --> h : ¬k = 0  ⊢ ∫ (x : ℝ) in ↑a * π..π, Real.cos (↑k * x) = 0
  rw [intervalIntegral.integral_comp_mul_left Real.cos (by simpa), integral_cos, ← mul_assoc, ← Int.cast_mul, Real.sin_int_mul_pi, Real.sin_int_mul_pi]
  --> ⊢ (↑k)⁻¹ • (0 - 0) = 0
  simp
lemma int_cos2 (k : ℤ) {s : ℕ} (hs : 0 < s) : ∫ x in -π..π, Real.cos (k * (s * x)) = if k = 0 then 2 * π else 0 := by
  simpa [mul_assoc, hs.ne', two_mul] using int_cos (k * s) (-1)

lemma TR.circle {d N s : ℕ} {f} (p : TR d f) (ev : ∀ x, f (-x) = f x) (hd : d < 2 * N) (hs : 0 < s) :
    ∫ x in -π..π, f (s * x) = 2 * π / N * ∑ q ∈ range N, f (ang N q) := by
  have N0 : (N : ℝ) ≠ 0 := by norm_cast; omega
  simpa only [mul_one, mul_sum] using p.quad ev (ω := fun _ => 1) continuous_const (x0 := -π) (x1 := π) (s := s) (N := N) (W := fun _ => 2 * π / N) (X := ang N) fun k hk => by
    --> k : ℕ;  hk : k ≤ d
    --> ⊢ ∫ (x : ℝ) in -π..π, Real.cos (↑k * (↑s * x)) * 1 = ∑ q ∈ range N, 2 * π / ↑N * Real.cos (↑k * ang N q)
    have a := node_sum (N := N) k (by omega); have b := int_cos2 k hs
    --> a : ∑ q ∈ range N, Real.cos (↑↑k * ang N q) = if ↑k = 0 then ↑N else 0
    --> b : ∫ (x : ℝ) in -π..π, Real.cos (↑↑k * (↑s * x)) = if ↑k = 0 then 2 * π else 0
    push_cast at a b; simp only [mul_one, ← mul_sum, a, b]; /-> a : ∑ x ∈ range N, Real.cos (↑k * ang N x) = if ↑k = 0 then ↑N else 0;  b : ∫ (x : ℝ) in -π..π, Real.cos (↑k * (↑s * x)) = if ↑k = 0 then 2 * π else 0  ⊢ (if ↑k = 0 then 2 * π else 0) = 2 * π / ↑N * if ↑k = 0 then ↑N else 0 -/ split_ifs <;> simp [N0]

lemma TR.upper {d N : ℕ} {f} (p : TR d f) (ev : ∀ x, f (-x) = f x) (hd : d < 2 * N) (h0 : ∀ x, 0 ≤ f x) :
    ∫ x in 0..π, f x * Real.sin x ≤ ∑ q ∈ range N, π / N * f (ang N q) := by
  have N0 : (N : ℝ) ≠ 0 := by norm_cast; omega
  have := p.quad ev (ω := fun _ => 1) continuous_const (x0 := 0) (x1 := π) (s := 1) (N := N) (W := fun _ => π / N) (X := ang N) fun k hk => by
    --> k : ℕ;  hk : k ≤ d
    --> ⊢ ∫ (x : ℝ) in 0..π, Real.cos (↑k * (1 * x)) * 1 = ∑ q ∈ range N, π / ↑N * Real.cos (↑k * ang N q)
    have a := node_sum (N := N) k (by omega); have b := int_cos k 0
    --> a : ∑ q ∈ range N, Real.cos (↑↑k * ang N q) = if ↑k = 0 then ↑N else 0
    --> b : ∫ (x : ℝ) in ↑0 * π..π, Real.cos (↑↑k * x) = if ↑k = 0 then π - ↑0 * π else 0
    push_cast at a b; rw [zero_mul] at b; simp only [mul_one, one_mul, ← mul_sum, a, b]; /-> a : ∑ x ∈ range N, Real.cos (↑k * ang N x) = if ↑k = 0 then ↑N else 0;  b : ∫ (x : ℝ) in 0..π, Real.cos (↑k * x) = if ↑k = 0 then π - 0 else 0  ⊢ (if ↑k = 0 then π - 0 else 0) = π / ↑N * if ↑k = 0 then ↑N else 0 -/ split_ifs <;> simp [N0]
  --> this : ∫ (x : ℝ) in 0..π, f (1 * x) * 1 = ∑ q ∈ range N, π / ↑N * f (ang N q)
  simp only [mul_one, one_mul] at this
  --> this : ∫ (x : ℝ) in 0..π, f x = ∑ q ∈ range N, π / ↑N * f (ang N q)
  rw [← this]
  --> ⊢ ∫ (x : ℝ) in 0..π, f x * Real.sin x ≤ ∫ (x : ℝ) in 0..π, f x
  exact intervalIntegral.integral_mono Real.pi_pos.le ((p.cont.mul Real.continuous_sin).intervalIntegrable _ _) (p.cont.intervalIntegrable _ _)
    fun x => mul_le_of_le_one_right (h0 x) (Real.sin_le_one x)

lemma int_cos_sin (k : ℕ) : ∫ x in 0..π, Real.cos (k * x) * Real.sin x = if k % 2 = 0 then 2 / (1 - (k : ℝ) ^ 2) else 0 := by
  by_cases h : k = 1
  --> h : k = 1
  · simp [h, mul_comm (Real.cos _), integral_sin_mul_cos₁]
  --> h : ¬k = 1
  have k1 : 1 - (k : ℝ) ^ 2 ≠ 0 := by rw [sub_ne_zero]; norm_cast; intro e; /-> e : 1 = k ^ 2  ⊢ False -/ exact h (by nlinarith)
  rw [intervalIntegral.integral_eq_sub_of_hasDerivAt (f := fun x => -(Real.cos (k * x) * Real.cos x + k * (Real.sin (k * x) * Real.sin x)) / (1 - k ^ 2))
    (fun x _ => ?_) (Continuous.intervalIntegrable (by fun_prop) _ _)]
  --> ⊢ -(Real.cos (↑k * π) * Real.cos π + ↑k * (Real.sin (↑k * π) * Real.sin π)) / (1 - ↑k ^ 2) - -(Real.cos (↑k * 0) * Real.cos 0 + ↑k * (Real.sin (↑k * 0) * Real.sin 0)) / (1 - ↑k ^ 2) = …
  · simp [Real.cos_nat_mul_pi, neg_one_pow_eq_ite, Nat.even_iff]; /-> ⊢ (if k % 2 = 0 then 1 else -1) / (1 - ↑k ^ 2) - -1 / (1 - ↑k ^ 2) = if k % 2 = 0 then 2 / (1 - ↑k ^ 2) else 0 -/ split_ifs <;> ring
  --> x : ℝ;  x✝ : x ∈ Set.uIcc 0 π
  --> ⊢ HasDerivAt (fun x => -(Real.cos (↑k * x) * Real.cos x + ↑k * (Real.sin (↑k * x) * Real.sin x)) / (1 - ↑k ^ 2)) (Real.cos (↑k * x) * Real.sin x) x
  have d := (hasDerivAt_id' x).const_mul (k : ℝ)
  --> d : HasDerivAt (fun y => ↑k * y) (↑k * 1) x
  exact (((d.cos.mul (Real.hasDerivAt_cos x)).add ((d.sin.mul (Real.hasDerivAt_sin x)).const_mul _)).neg.div_const _).congr_deriv (by field_simp; /-> ⊢ -(-(↑k * Real.sin (↑k * x) * Real.cos x) + -(Real.cos (↑k * x) * Real.sin x) + ↑k * (↑k * Real.cos (↑k * x) * Real.sin x + Real.sin (↑k * x) * Real.cos x)) = Real.cos (↑k * x) * Real.sin x * (1 - ↑k ^ 2) -/ ring)

lemma TR.fejer {d : ℕ} {f} (p : TR d f) (ev : ∀ x, f (-x) = f x) (hd : d < NT) :
    ∫ x in 0..π, f x * Real.sin x = ∑ q ∈ range NT, wth q * f (ang NT q) := by
  have N0 : (NT : ℝ) ≠ 0 := by norm_cast; /-> ⊢ ¬NT = 0 -/ omega
  simpa only [one_mul] using p.quad ev Real.continuous_sin (x0 := 0) (x1 := π) (s := 1) (N := NT) (W := wth) (X := ang NT) fun k hk => by
    --> k : ℕ;  hk : k ≤ d
    --> ⊢ ∫ (x : ℝ) in 0..π, Real.cos (↑k * (1 * x)) * Real.sin x = ∑ q ∈ range NT, wth q * Real.cos (↑k * ang NT q)
    have c (l q) : ctab (l * (4 * q + 1) % (4 * NT)) = Real.cos (l * ang NT q) := by
      have e := congrArg (Nat.cast (R := ℝ)) (Nat.div_add_mod (l * (4 * q + 1)) (4 * NT))
      --> e : ↑(4 * NT * (l * (4 * q + 1) / (4 * NT)) + l * (4 * q + 1) % (4 * NT)) = ↑(l * (4 * q + 1))
      rw [ctab, ← Real.cos_add_nat_mul_two_pi _ (l * (4 * q + 1) / (4 * NT)), ang]; congr 1
      --> ⊢ π * ↑(l * (4 * q + 1) % (4 * NT)) / ↑(2 * NT) + ↑(l * (4 * q + 1) / (4 * NT)) * (2 * π) = ↑l * (π * ↑(4 * q + 1) / ↑(2 * NT))
      push_cast at e ⊢; field_simp; /-> e : 4 * ↑NT * ↑(l * (4 * q + 1) / (4 * NT)) + ↑(l * (4 * q + 1) % (4 * NT)) = ↑l * (4 * ↑q + 1)  ⊢ ↑(l * (4 * q + 1) % (4 * NT)) + 2 ^ 2 * ↑NT * ↑(l * (4 * q + 1) / (4 * NT)) = ↑l * (4 * ↑q + 1) -/ linarith
    have o (l) (hl : l < NT) : ∑ q ∈ range NT, Real.cos (l * ang NT q) * Real.cos (k * ang NT q) = if l = k then (1 + kron k 0) * NT / 2 else 0 := by
      have := congrArg₂ (fun a b => (a + b) / 2) (node_sum (N := NT) (l + k) (by omega)) (node_sum (N := NT) (l - k) (by omega))
      --> this : (∑ q ∈ range NT, Real.cos (↑(↑l + ↑k) * ang NT q) + ∑ q ∈ range NT, Real.cos (↑(↑l - ↑k) * ang NT q)) / 2 = ((if ↑l + ↑k = 0 then ↑NT else 0) + if ↑l - ↑k = 0 then ↑NT else 0) / 2
      rw [← sum_add_distrib, sum_div] at this
      --> this : ∑ i ∈ range NT, (Real.cos (↑(↑l + ↑k) * ang NT i) + Real.cos (↑(↑l - ↑k) * ang NT i)) / 2 = …
      refine Eq.trans (rcongr fun q _ => ?_) (this.trans ?_)
      --> q : ℕ;  x✝ : q < NT  ⊢ … = (Real.cos (↑(↑l + ↑k) * ang NT q) + Real.cos (↑(↑l - ↑k) * ang NT q)) / 2
      · push_cast; rw [add_mul, sub_mul, Real.cos_add, Real.cos_sub]; /-> ⊢ … = (Real.cos (↑l * ang NT q) * Real.cos (↑k * ang NT q) - Real.sin (↑l * ang NT q) * Real.sin (↑k * ang NT q) + (Real.cos (↑l * ang NT q) * Real.cos (↑k * ang NT q) + Real.sin (↑l * ang NT q) * Real.sin (↑k * ang NT q))) / 2 -/ ring
      --> ⊢ ((if ↑l + ↑k = 0 then ↑NT else 0) + if ↑l - ↑k = 0 then ↑NT else 0) / 2 = …
      · unfold kron; /-> ⊢ … = if l = k then (1 + if k = 0 then 1 else 0) * ↑NT / 2 else 0 -/ split_ifs <;> first | omega | ring
    simp only [one_mul, int_cos_sin, wth, c, div_mul_eq_mul_div, ← sum_div, sum_mul]
    --> ⊢ (if k % 2 = 0 then 2 / (1 - ↑k ^ 2) else 0) = (∑ i ∈ range NT, ∑ i_1 ∈ range NT, Numerics.fejer i_1 * Real.cos (↑i_1 * ang NT i) * Real.cos (↑k * ang NT i)) / ↑NT
    rw [sum_comm, rcongr fun l hl => by simp only [mul_assoc, ← mul_sum]; /-> l : ℕ;  hl : l < NT  ⊢ Numerics.fejer l * ∑ i ∈ range NT, Real.cos (↑l * ang NT i) * Real.cos (↑k * ang NT i) = ?m.581 l -/ rw [o l hl]]
    --> ⊢ … = (∑ i ∈ range NT, Numerics.fejer i * if i = k then (1 + kron k 0) * ↑NT / 2 else 0) / ↑NT
    simp only [mul_ite, mul_zero, sum_ite_eq', mem_range, if_pos (hk.trans_lt hd)]
    --> ⊢ (if k % 2 = 0 then 2 / (1 - ↑k ^ 2) else 0) = Numerics.fejer k * ((1 + kron k 0) * ↑NT / 2) / ↑NT
    rw [Numerics.fejer]; generalize (if k % 2 = 0 then _ else _ : ℝ) = y
    --> y : ℝ  ⊢ y = (2 - kron k 0) * y * ((1 + kron k 0) * ↑NT / 2) / ↑NT
    unfold kron; /-> ⊢ y = (2 - if k = 0 then 1 else 0) * y * ((1 + if k = 0 then 1 else 0) * ↑NT / 2) / ↑NT -/ split_ifs <;> field_simp <;> ring

/-- The point of the plane that has the angles `θ` and `φ` on the sphere. -/
def pt (a θ φ : ℝ) : ℂ := ee φ * (a * Real.sin θ / (1 + Real.cos θ) : ℝ)

lemma y_pos {θ} (h : θ ∈ Set.Ioo 0 π) : 0 < 1 + Real.cos θ := by
  have := Real.sin_pos_of_mem_Ioo h; /-> this : 0 < Real.sin θ -/ nlinarith [Real.sin_sq_add_cos_sq θ, Real.cos_le_one θ]

lemma sphere_int {a : ℝ} (ha : 0 < a) {U : ℂ → ℝ} (hU : Integrable U) {G : ℝ → ℝ → ℝ}
    (h : ∀ θ ∈ Set.Ioo 0 π, ∀ φ, U (pt a θ φ) = (1 + Real.cos θ) ^ 2 * G θ φ) :
    ∫ z, U z = a ^ 2 * ∫ θ in 0..π, (∫ φ in -π..π, G θ φ) * Real.sin θ := by
  have i1 : IntegrableOn (fun p : ℝ × ℝ => p.1 • U (Complex.polarCoord.symm p)) _root_.polarCoord.target := by
    have := (integrableOn_image_iff_integrableOn_abs_det_fderiv_smul volume _root_.polarCoord.open_target.measurableSet
      (fun p _ => (hasFDerivAt_polarCoord_symm p).hasFDerivWithinAt) _root_.polarCoord.symm.injOn _).1
      (volume_preserving_equiv_real_prod.symm.integrable_comp_of_integrable hU).integrableOn
    --> this : IntegrableOn (fun x => |(fderivPolarCoordSymm x).det| • (U ∘ ⇑measurableEquivRealProd.symm) (↑polarCoord.symm x)) polarCoord.target volume
    refine this.congr_fun (fun p hp => ?_) _root_.polarCoord.open_target.measurableSet
    --> p : ℝ × ℝ;  hp : p ∈ polarCoord.target
    --> ⊢ (fun x => |(fderivPolarCoordSymm x).det| • (U ∘ ⇑measurableEquivRealProd.symm) (↑polarCoord.symm x)) p = …
    simp only [det_fderivPolarCoordSymm, abs_of_pos (show 0 < p.1 from hp.1)]; /-> ⊢ p.1 • (U ∘ ⇑measurableEquivRealProd.symm) (↑polarCoord.symm p) = p.1 • U (↑Complex.polarCoord.symm p) -/ rfl
  let r (θ : ℝ) := a * Real.sin θ / (1 + Real.cos θ)
  have d (θ) (h : θ ∈ Set.Ioo 0 π) : HasDerivAt r (a / (1 + Real.cos θ)) θ := by
    have := y_pos h
    --> this : 0 < 1 + Real.cos θ
    exact (((Real.hasDerivAt_sin θ).const_mul a).div ((Real.hasDerivAt_cos θ).const_add 1) this.ne').congr_deriv (by
      --> ⊢ (a * Real.cos θ * (1 + Real.cos θ) - a * Real.sin θ * -Real.sin θ) / (1 + Real.cos θ) ^ 2 = a / (1 + Real.cos θ)
      field_simp; /-> ⊢ Real.cos θ * (1 + Real.cos θ) - -Real.sin θ ^ 2 = 1 + Real.cos θ -/ linarith [Real.sin_sq_add_cos_sq θ])
  have rt (x : ℝ) (c : Real.cos x ≠ 0) : r (2 * x) = a * Real.tan x := by
    simp only [r, Real.sin_two_mul, Real.cos_two_mul, Real.tan_eq_sin_div_cos, add_sub_cancel]; /-> ⊢ a * (2 * Real.sin x * Real.cos x) / (2 * Real.cos x ^ 2) = a * (Real.sin x / Real.cos x) -/ field_simp
  have im : r '' Set.Ioo 0 π = Set.Ioi 0 := by
    ext x; constructor
    --> x : ℝ  ⊢ x ∈ r '' Set.Ioo 0 π → x ∈ Set.Ioi 0
    · rintro ⟨θ, h, rfl⟩; /-> θ : ℝ;  h : θ ∈ Set.Ioo 0 π  ⊢ r θ ∈ Set.Ioi 0 -/ exact div_pos (mul_pos ha (Real.sin_pos_of_mem_Ioo h)) (y_pos h)
    --> x : ℝ  ⊢ x ∈ Set.Ioi 0 → x ∈ r '' Set.Ioo 0 π
    · intro hx
      --> hx : x ∈ Set.Ioi 0
      refine ⟨2 * Real.arctan (x / a), ⟨by linarith [Real.arctan_pos.2 (div_pos hx ha)], by linarith [Real.arctan_lt_pi_div_two (x / a)]⟩, ?_⟩
      --> ⊢ r (2 * Real.arctan (x / a)) = x
      rw [rt _ (Real.cos_arctan_pos _).ne', Real.tan_arctan]; /-> ⊢ a * (x / a) = x -/ field_simp
  have inj := (strictMonoOn_of_deriv_pos (convex_Ioo 0 π) (fun θ h => (d θ h).continuousAt.continuousWithinAt) fun θ h => by
    --> θ : ℝ;  h : θ ∈ interior (Set.Ioo 0 π)  ⊢ 0 < deriv r θ
    rw [interior_Ioo] at h; rw [(d θ h).deriv]; exact div_pos ha (y_pos h)).injOn
  --> inj : Set.InjOn r (Set.Ioo 0 π)
  rw [← Complex.integral_comp_polarCoord_symm]
  --> ⊢ ∫ (p : ℝ × ℝ) in polarCoord.target, p.1 • U (↑Complex.polarCoord.symm p) = …
  refine (setIntegral_prod _ i1).trans ?_
  --> ⊢ ∫ (x : ℝ) in Set.Ioi 0, ∫ (y : ℝ) in Set.Ioo (-π) π, (x, y).1 • U (↑Complex.polarCoord.symm (x, y)) = …
  rw [← im, integral_image_eq_integral_abs_deriv_smul measurableSet_Ioo (fun θ h => (d θ h).hasDerivWithinAt) inj,
    intervalIntegral.integral_of_le Real.pi_pos.le, integral_Ioc_eq_integral_Ioo, ← integral_const_mul]
  --> ⊢ ∫ (x : ℝ) in Set.Ioo 0 π, |a / (1 + Real.cos x)| • ∫ (y : ℝ) in Set.Ioo (-π) π, (r x, y).1 • U (↑Complex.polarCoord.symm (r x, y)) = ∫ (a_1 : ℝ) in Set.Ioo 0 π, a ^ 2 * ((∫ (φ : ℝ) in -π..π, G a_1 φ) * Real.sin a_1) ∂volume
  refine setIntegral_congr_fun measurableSet_Ioo fun θ hθ => ?_
  --> θ : ℝ;  hθ : θ ∈ Set.Ioo 0 π
  --> ⊢ |a / (1 + Real.cos θ)| • ∫ (y : ℝ) in Set.Ioo (-π) π, (r θ, y).1 • U (↑Complex.polarCoord.symm (r θ, y)) = a ^ 2 * ((∫ (φ : ℝ) in -π..π, G θ φ) * Real.sin θ)
  have e (φ) : Complex.polarCoord.symm (r θ, φ) = pt a θ φ := by
    rw [Complex.polarCoord_symm_apply, pt, ee, exp_mul_I, mul_comm]; /-> ⊢ (↑(Real.cos (r θ, φ).2) + ↑(Real.sin (r θ, φ).2) * I) * ↑(r θ, φ).1 = (cos ↑φ + sin ↑φ * I) * ↑(a * Real.sin θ / (1 + Real.cos θ)) -/ simp only [ofReal_cos, ofReal_sin, r]
  have := y_pos hθ
  --> this : 0 < 1 + Real.cos θ
  simp only [e, h θ hθ, smul_eq_mul, integral_const_mul, abs_of_pos (div_pos ha this)]
  --> ⊢ a / (1 + Real.cos θ) * (r θ * ((1 + Real.cos θ) ^ 2 * ∫ (a : ℝ) in Set.Ioo (-π) π, G θ a)) = a ^ 2 * ((∫ (a : ℝ) in -π..π, G θ a) * Real.sin θ)
  rw [intervalIntegral.integral_of_le (by linarith [Real.pi_pos]), integral_Ioc_eq_integral_Ioo]
  --> ⊢ … = a ^ 2 * ((∫ (t : ℝ) in Set.Ioo (-π) π, G θ t ∂volume) * Real.sin θ)
  simp only [r]; /-> ⊢ a / (1 + Real.cos θ) * (a * Real.sin θ / (1 + Real.cos θ) * …) = a ^ 2 * ((∫ (a : ℝ) in Set.Ioo (-π) π, G θ a ∂volume) * Real.sin θ) -/ field_simp

/-- A Fourier series with real coefficients. -/
def Ph (N : ℕ) (P : ℕ → ℝ) (φ : ℝ) : ℂ := ∑ j ∈ range N, P j * ee (j * φ)

lemma Ph_tr (N P) : Tr 0 (N : ℕ) (Ph N P) := Tr.sum fun j _ => Tr.base _ j (by omega) (by omega)
lemma Ph_neg (N P φ) : Ph N P (-φ) = conj (Ph N P φ) := by simp [Ph, ee_conj]
lemma Ph_parseval (N P B) {s : ℕ} (hs : 0 < s) : ∫ φ in -π..π, rr (Ph N B (s * φ)) (Ph N P (s * φ)) = 2 * π * ∑ j ∈ range N, B j * P j := by
  have e (φ) : rr (Ph N B φ) (Ph N P φ) = ∑ j ∈ range N, ∑ k ∈ range N, B j * P k * Real.cos ((j - k : ℤ) * φ) := by
    rw [Ph, Ph, rr_suml]; simp only [rr_sumr]
    --> ⊢ ∑ x ∈ range N, ∑ i ∈ range N, rr (↑(B x) * ee (↑x * φ)) (↑(P i) * ee (↑i * φ)) = …
    exact rcongr fun _ _ => rcongr fun _ _ => by simp [rr, sub_mul, Real.cos_sub]; /-> x✝² : x✝³ < N;  x✝ : x✝¹ < N  ⊢ B x✝³ * Real.cos (↑x✝³ * φ) * (P x✝¹ * Real.cos (↑x✝¹ * φ)) + B x✝³ * Real.sin (↑x✝³ * φ) * (P x✝¹ * Real.sin (↑x✝¹ * φ)) = B x✝³ * P x✝¹ * (Real.cos (↑x✝³ * φ) * Real.cos (↑x✝¹ * φ) + Real.sin (↑x✝³ * φ) * Real.sin (↑x✝¹ * φ)) -/ ring
  simp only [e]
  --> ⊢ ∫ (φ : ℝ) in -π..π, ∑ j ∈ range N, ∑ k ∈ range N, B j * P k * Real.cos (↑(↑j - ↑k) * (↑s * φ)) = 2 * π * ∑ j ∈ range N, B j * P j
  rw [intervalIntegral.integral_finsetSum fun _ _ => Continuous.intervalIntegrable (by fun_prop) _ _, mul_sum]
  --> ⊢ ∑ i ∈ range N, ∫ (x : ℝ) in -π..π, ∑ k ∈ range N, B i * P k * Real.cos (↑(↑i - ↑k) * (↑s * x)) = ∑ i ∈ range N, 2 * π * (B i * P i)
  refine rcongr fun j hj => ?_
  --> j : ℕ;  hj : j < N
  --> ⊢ ∫ (x : ℝ) in -π..π, ∑ k ∈ range N, B j * P k * Real.cos (↑(↑j - ↑k) * (↑s * x)) = 2 * π * (B j * P j)
  rw [intervalIntegral.integral_finsetSum fun _ _ => Continuous.intervalIntegrable (by fun_prop) _ _]
  --> ⊢ ∑ i ∈ range N, ∫ (x : ℝ) in -π..π, B j * P i * Real.cos (↑(↑j - ↑i) * (↑s * x)) = 2 * π * (B j * P j)
  simp only [intervalIntegral.integral_const_mul, int_cos2 _ hs]; simp [sub_eq_zero, hj]; /-> ⊢ B j * P j * (2 * π) = 2 * π * (B j * P j) -/ ring

lemma sum_split {A} [AddCommMonoid A] (f : ℕ → A) (R n : ℕ) : ∑ j ∈ range (R * n), f j = ∑ a ∈ range R, ∑ b ∈ range n, f (a + R * b) := by
  rw [sum_comm]; induction n with
  --> ⊢ ∑ j ∈ range (R * 0), f j = ∑ y ∈ range 0, ∑ x ∈ range R, f (x + R * y)
  | zero => simp
  --> ih : ∑ j ∈ range (R * n), f j = ∑ y ∈ range n, ∑ x ∈ range R, f (x + R * y)
  --> ⊢ ∑ j ∈ range (R * (n + 1)), f j = ∑ y ∈ range (n + 1), ∑ x ∈ range R, f (x + R * y)
  | succ n ih => rw [mul_add_one, sum_range_add, ih, sum_range_succ]; /-> ⊢ ∑ y ∈ range n, ∑ x ∈ range R, f (x + R * y) + ∑ x ∈ range R, f (R * n + x) = ∑ x ∈ range n, ∑ x_1 ∈ range R, f (x_1 + R * x) + ∑ x ∈ range R, f (x + R * n) -/ simp only [add_comm]

/-! The fast Fourier transform of `numerics.py`. The function `c` is the identity. -/
def fftFirst (c : ℝ → ℝ) (A : ℕ → ℝ) (S n o : ℕ) (f : ℕ → ℝ) (h p a : ℕ) : ℝ :=
  c (∑ b ∈ range n, f (a + S * b) * c (tw h (S * (b - o)) (A p)))
def fftStep (c : ℝ → ℝ) (A : ℕ → ℝ) (S R m : ℕ) (X : ℕ → ℕ → ℕ → ℝ) (h p a : ℕ) : ℝ :=
  c (∑ b ∈ range R, (X h (p % m) (a + S * b) * c (tw 0 (S * b : ℕ) (A p)) + X (1 - h) (p % m) (a + S * b) * c (tw (2 - h) (S * b : ℕ) (A p))))
def fft (c : ℝ → ℝ) (A : ℕ → ℝ) (m R1 R2 R3 R4 n o : ℕ) (f : ℕ → ℝ) (h p : ℕ) : ℝ :=
  fftStep c A 1 R1 (m * R4 * R3 * R2) (fftStep c A R1 R2 (m * R4 * R3) (fftStep c A (R1 * R2) R3 (m * R4)
    (fftStep c A (R1 * R2 * R3) R4 m (fftFirst c A (R1 * R2 * R3 * R4) n o f)))) h p 0

lemma fft_eq {c : ℝ → ℝ} (hc : ∀ x, c x = x) {A : ℕ → ℝ} {m R1 R2 R3 R4 : ℕ} (n o : ℕ) (f : ℕ → ℝ)
    (hA : ∀ p, (m * (R1 * R2 * R3 * R4) : ℕ) * (A p - A 0) = 2 * π * p) (p : ℕ) :
    (⟨fft c A m R1 R2 R3 R4 n o f 0 p, fft c A m R1 R2 R3 R4 n o f 1 p⟩ : ℂ) =
    ∑ i ∈ range (R1 * R2 * R3 * R4 * n), f i * ee ((i - (R1 * R2 * R3 * R4 * o : ℕ)) * A p) := by
  let Inv (S n o : ℕ) (X : ℕ → ℕ → ℕ → ℝ) := ∀ p a, (⟨X 0 p a, X 1 p a⟩ : ℂ) = ∑ b ∈ range n, f (a + S * b) * ee (S * (b - o) * A p)
  have step {S R k n o X} (h : Inv (S * R) n o X) (e : m * (R1 * R2 * R3 * R4) = k * (S * R)) : Inv S (R * n) (R * o) (fftStep c A S R k X) := by
    intro p a
    --> a : ℕ
    --> ⊢ { re := fftStep c A S R k X 0 p a, im := fftStep c A S R k X 1 p a } = ∑ b ∈ range (R * n), ↑(f (a + S * b)) * ee (↑S * (↑b - ↑(R * o)) * A p)
    have per (b : ℕ) : ee ((S * R : ℕ) * (b - o) * A (p % k)) = ee ((S * R : ℕ) * (b - o) * A p) := by
      rcases k.eq_zero_or_pos with rfl | k0; /-> e : m * (R1 * R2 * R3 * R4) = 0 * (S * R)  ⊢ ee (↑(S * R) * (↑b - ↑o) * A (p % 0)) = ee (↑(S * R) * (↑b - ↑o) * A p) -/ · simp
      --> k0 : k > 0
      have d := congrArg (Nat.cast (R := ℝ)) (Nat.div_add_mod p k)
      --> d : ↑(k * (p / k) + p % k) = ↑p
      have a1 := hA p; have a2 := hA (p % k)
      --> a1 : ↑(m * (R1 * R2 * R3 * R4)) * (A p - A 0) = 2 * π * ↑p
      --> a2 : ↑(m * (R1 * R2 * R3 * R4)) * (A (p % k) - A 0) = 2 * π * ↑(p % k)
      rw [e] at a1 a2
      --> a1 : ↑(k * (S * R)) * (A p - A 0) = 2 * π * ↑p
      --> a2 : ↑(k * (S * R)) * (A (p % k) - A 0) = 2 * π * ↑(p % k)
      generalize p / k = u, p % k = v at d a2
      --> u v : ℕ;  d : ↑(k * u + v) = ↑p;  a2 : ↑(k * (S * R)) * (A v - A 0) = 2 * π * ↑v
      --> ⊢ ee (↑(S * R) * (↑b - ↑o) * A v) = ee (↑(S * R) * (↑b - ↑o) * A p)
      have : (S * R : ℕ) * (A p - A v) = 2 * π * u := mul_left_cancel₀ (a := (k : ℝ)) (by positivity) (by
        --> ⊢ ↑k * (↑(S * R) * (A p - A v)) = ↑k * (2 * π * ↑u)
        push_cast at *; /-> hA : ∀ (p : ℕ), ↑m * (↑R1 * ↑R2 * ↑R3 * ↑R4) * (A p - A 0) = 2 * π * ↑p;  a1 : ↑k * (↑S * ↑R) * (A p - A 0) = 2 * π * ↑p;  d : ↑k * ↑u + ↑v = ↑p;  a2 : ↑k * (↑S * ↑R) * (A v - A 0) = 2 * π * ↑v  ⊢ ↑k * (↑S * ↑R * (A p - A v)) = ↑k * (2 * π * ↑u) -/ linear_combination a1 - a2 - 2 * π * d)
      rw [show (S * R : ℕ) * (b - o) * A p = (S * R : ℕ) * (b - o) * A v + ((b - o) * u : ℤ) * (2 * π) by
        push_cast at this ⊢; /-> this : ↑S * ↑R * (A p - A v) = 2 * π * ↑u  ⊢ ↑S * ↑R * (↑b - ↑o) * A p = ↑S * ↑R * (↑b - ↑o) * A v + (↑b - ↑o) * ↑u * (2 * π) -/ linear_combination (b - o) * this]
      --> ⊢ ee (↑(S * R) * (↑b - ↑o) * A v) = ee (↑(S * R) * (↑b - ↑o) * A v + ↑((↑b - ↑o) * ↑u) * (2 * π))
      apply Complex.ext <;> simp only [ee_re, ee_im, Real.cos_add_int_mul_two_pi, Real.sin_add_int_mul_two_pi]
    trans ∑ b ∈ range R, (⟨X 0 (p % k) (a + S * b), X 1 (p % k) (a + S * b)⟩ : ℂ) * ee ((S * b : ℕ) * A p)
    --> ⊢ … = ∑ b ∈ range R, { re := X 0 (p % k) (a + S * b), im := X 1 (p % k) (a + S * b) } * ee (↑(S * b) * A p)
    · apply Complex.ext <;> simp only [fftStep, hc, re_sum, im_sum] <;> exact rcongr fun _ _ => by simp [tw]; ring
    --> ⊢ ∑ b ∈ range R, { re := X 0 (p % k) (a + S * b), im := X 1 (p % k) (a + S * b) } * ee (↑(S * b) * A p) = …
    rw [sum_split]; refine rcongr fun b _ => ?_
    --> b : ℕ;  x✝ : b < R
    --> ⊢ … = ∑ b_1 ∈ range n, ↑(f (a + S * (b + R * b_1))) * ee (↑S * (↑(b + R * b_1) - ↑(R * o)) * A p)
    rw [h, sum_mul]; refine rcongr fun d _ => ?_
    --> d : ℕ;  x✝ : d < n
    --> ⊢ ↑(f (a + S * b + S * R * d)) * ee (↑(S * R) * (↑d - ↑o) * A (p % k)) * ee (↑(S * b) * A p) = ↑(f (a + S * (b + R * d))) * ee (↑S * (↑(b + R * d) - ↑(R * o)) * A p)
    rw [per, mul_assoc (f _ : ℂ), ← ee_add]; congr 2; congr 1; ring; push_cast; /-> ⊢ ↑S * ↑R * (↑d - ↑o) * A p + ↑S * ↑b * A p = ↑S * (↑b + ↑R * ↑d - ↑R * ↑o) * A p -/ ring
  have i0 : Inv (R1 * R2 * R3 * R4) n o (fftFirst c A (R1 * R2 * R3 * R4) n o f) := fun p a => by
    --> a : ℕ
    --> ⊢ { re := fftFirst c A (R1 * R2 * R3 * R4) n o f 0 p a, im := fftFirst c A (R1 * R2 * R3 * R4) n o f 1 p a } = ∑ b ∈ range n, ↑(f (a + R1 * R2 * R3 * R4 * b)) * ee (↑(R1 * R2 * R3 * R4) * (↑b - ↑o) * A p)
    apply Complex.ext <;> simp only [fftFirst, hc, re_sum, im_sum] <;> exact rcongr fun _ _ => by simp [tw]
  have i3 := step (k := m * R4 * R3) (step (k := m * R4) (step (k := m) i0 rfl) (by ring)) (by ring)
  --> i3 : Inv R1 (R2 * (R3 * (R4 * n))) (R2 * (R3 * (R4 * o))) (fftStep c A R1 R2 (m * R4 * R3) (fftStep c A (R1 * R2) R3 (m * R4) (fftStep c A (R1 * R2 * R3) R4 m (fftFirst c A (R1 * R2 * R3 * R4) n o f))))
  refine (step (S := 1) (k := m * R4 * R3 * R2) (by rw [one_mul]; exact i3) (by ring) p 0).trans ?_
  --> ⊢ ∑ b ∈ range (R1 * (R2 * (R3 * (R4 * n)))), ↑(f (0 + 1 * b)) * ee (↑1 * (↑b - ↑(R1 * (R2 * (R3 * (R4 * o))))) * A p) = …
  simp [mul_assoc]

end GP
end

/-! # The accurate stationary state: its norm, energy and residual -/
noncomputable section
namespace GP
open MeasureTheory Complex ComplexConjugate Finset Numerics
open scoped Real

def mj (j : ℕ) : ℤ := (hsize 1 : ℤ) - hsize 2 + (step * j : ℕ)
lemma mj_abs (j) : (mj j).natAbs = hm j := by unfold mj hm; /-> ⊢ (↑(hsize 1) - ↑(hsize 2) + ↑(step * j)).natAbs = hsize 1 + step * j - hsize 2 + (hsize 2 - (hsize 1 + step * j)) -/ omega
def kint (i : ℕ) : ℤ := i - (T1 * T2 * T3 * T4 * TJ : ℕ)
def hop (j : ℕ) (y p0 p1 p2 : ℝ) : ℝ :=
  y ^ 2 / aa ^ 2 * ((hm j + 1) * ((hm j + 2) * p0 + y * p1) - (2 - y) / 2 * ((hm j + 2) * (hm j + 3) * p0 + y * (2 * (hm j + 3) * p1 + y * p2))) +
    (aa ^ 2 * (2 - y) / 2 - Om * (hsize 1 - hsize 2 + step * j) * y) * p0
def Yt (t : ℝ) : ℝ := 2 * aa ^ 2 / (aa ^ 2 + t)

section
open Polynomial
def pol (j : ℕ) : ℝ[X] := ∑ i ∈ range (T1 * T2 * T3 * T4 * (2 * TJ + 1)), C (bco j i) * Chebyshev.T ℝ (kint i)
def Hp (j : ℕ) (x : ℝ) : ℝ := hop j (1 + x) ((pol j).eval x) ((derivative (pol j)).eval x) ((derivative (derivative (pol j))).eval x)
def Pf (θ : ℝ) (j : ℕ) : ℝ := Real.sin θ ^ hm j * (pol j).eval (Real.cos θ)
def Bf (θ : ℝ) (j : ℕ) : ℝ := Real.sin θ ^ hm j * Hp j (Real.cos θ)

lemma pol_tr (j k : ℕ) : TR HL fun θ => Real.sin θ ^ hm j * ((1 + Real.cos θ) ^ k * (derivative^[k] (pol j)).eval (Real.cos θ)) := by
  by_cases h : HL < hm j
  --> h : HL < hm j
  · have : pol j = 0 := sum_eq_zero fun a _ => by rw [bco, if_neg (by omega)]; /-> a : ℕ;  x✝ : a ∈ range (T1 * T2 * T3 * T4 * (2 * TJ + 1))  ⊢ C 0 * Chebyshev.T ℝ (kint a) = 0 -/ simp
    exact (TR.const 0).congr (by simp [this])
  --> h : ¬HL < hm j
  have d : (pol j).natDegree ≤ HL - hm j := natDegree_sum_le_of_forall_le _ _ fun a _ => by
    --> a : ℕ;  x✝ : a ∈ range (T1 * T2 * T3 * T4 * (2 * TJ + 1))
    --> ⊢ (C (bco j a) * Chebyshev.T ℝ (kint a)).natDegree ≤ HL - hm j
    by_cases h : kabs a + hm j ≤ HL
    --> h : kabs a + hm j ≤ HL
    · refine (natDegree_C_mul_le _ _).trans ?_; rw [Chebyshev.natDegree_T]; unfold kint; unfold kabs at h; /-> h : a - T1 * T2 * T3 * T4 * TJ + (T1 * T2 * T3 * T4 * TJ - a) + hm j ≤ HL  ⊢ (↑a - ↑(T1 * T2 * T3 * T4 * TJ)).natAbs ≤ HL - hm j -/ omega
    --> h : ¬kabs a + hm j ≤ HL
    · rw [bco, if_neg h]; /-> ⊢ (C 0 * Chebyshev.T ℝ (kint a)).natDegree ≤ HL - hm j -/ simp
  by_cases h' : HL - hm j < k
  --> h' : HL - hm j < k
  · exact (TR.const 0).congr (by simp [iterate_derivative_eq_zero (d.trans_lt h')])
  --> h' : ¬HL - hm j < k
  exact (TR.sin.pow _).mul ((TR.y.pow k).mul (e := HL - hm j) (TR.poly (natDegree_iterate_derivative _ k)))

lemma Pf_tr (j) : TR HL (Pf · j) := (pol_tr j 0).congr (by simp [Pf])
lemma Bf_tr (j) : TR (HL + 3) (Bf · j) := by
  have q (k) (a b c d : ℝ) := (((((TR.y.pow 3).cmul a).add ((TR.y.pow 2).cmul b).mono).add (TR.y.cmul c).mono).add (TR.const d)).mul (e := HL + 3) (pol_tr j k)
  --> q : ∀ (k : ℕ) (a b c d : ℝ), TR (HL + 3) fun x => (a * (1 + Real.cos x) ^ 3 + b * (1 + Real.cos x) ^ 2 + c * (1 + Real.cos x) + d) * (Real.sin x ^ hm j * ((1 + Real.cos x) ^ k * eval (Real.cos x) ((⇑derivative)^[k] (pol j))))
  refine (((q 0 ((hm j + 2) * (hm j + 3) / 2 / aa ^ 2) (-2 * (hm j + 2) / aa ^ 2) (-aa ^ 2 / 2 - Om * (hsize 1 - hsize 2 + step * j)) (aa ^ 2)).add
    (q 1 ((hm j + 3) / aa ^ 2) (-(hm j + 5) / aa ^ 2) 0 0)).add (q 2 (1 / 2 / aa ^ 2) (-1 / aa ^ 2) 0 0)).congr fun θ => ?_
  --> θ : ℝ  ⊢ (long)
  simp only [Bf, Hp, hop, Function.iterate_succ, Function.iterate_zero, Function.comp_apply, id]; ring

def Tf (f : ℕ → ℝ) (θ : ℝ) : ℂ := ∑ i ∈ range (T1 * T2 * T3 * T4 * (2 * TJ + 1)), f i * ee (kint i * θ)

/-- The formula for `B` in `numerics.py`. -/
def Bform (x s : ℝ) (j : ℕ) (P sp t1 t2 : ℝ) : ℝ :=
  let y := 1 + x; let c1 := y ^ 2 / aa ^ 2; let c2 := c1 * (2 - y) / 2; let c6 := c2 * y / s; let c7 := c6 * y / s; let n : ℝ := hm j
  ((n + 2) * (c1 * (n + 1) - c2 * (n + 3)) + aa ^ 2 * (2 - y) / 2 - Om * y * (hsize 1 - hsize 2 + step * j)) * P +
    sp * ((c1 * y / s * (n + 1) - c6 * (2 * (n + 3)) - c7 * x / s) * t1 + c7 * t2)

lemma values (j : ℕ) {θ : ℝ} (hs : Real.sin θ ≠ 0) : Real.sin θ ^ hm j * (Tf (fun i => bco j i * kpow 0 i) θ).re = Pf θ j ∧
    Bform (Real.cos θ) (Real.sin θ) j (Pf θ j) (Real.sin θ ^ hm j) (Tf (fun i => bco j i * kpow 1 i) θ).im (Tf (fun i => bco j i * kpow 2 i) θ).re = Bf θ j := by
  have kp (d i) : kpow d i = kint i ^ d := by simp [kpow, kint]
  simp only [Tf, re_sum, im_sum, re_ofReal_mul, im_ofReal_mul, ee_re, ee_im, kp]
  --> ⊢ Real.sin θ ^ hm j * ∑ x ∈ range (T1 * T2 * T3 * T4 * (2 * TJ + 1)), bco j x * ↑(kint x) ^ 0 * Real.cos (↑(kint x) * θ) = Pf θ j ∧ Bform (Real.cos θ) (Real.sin θ) j (Pf θ j) (Real.sin θ ^ hm j) (∑ x ∈ range (T1 * T2 * T3 * T4 * (2 * TJ + 1)), bco j x * ↑(kint x) ^ 1 * Real.sin (↑(kint x) * θ)) (∑ x ∈ range (T1 * T2 * T3 * T4 * (2 * TJ + 1)), bco j x * ↑(kint x) ^ 2 * Real.cos (↑(kint x) * θ)) = Bf θ j
  have p0 (θ) : (pol j).eval (Real.cos θ) = ∑ i ∈ range (T1 * T2 * T3 * T4 * (2 * TJ + 1)), bco j i * kint i ^ 0 * Real.cos (kint i * θ) := by
    simp [pol, eval_finsetSum]
  generalize T1 * T2 * T3 * T4 * (2 * TJ + 1) = N at *
  --> N : ℕ
  --> p0 : ∀ (θ : ℝ), eval (Real.cos θ) (pol j) = ∑ i ∈ range N, bco j i * ↑(kint i) ^ 0 * Real.cos (↑(kint i) * θ)
  --> ⊢ Real.sin θ ^ hm j * ∑ x ∈ range N, … = Pf θ j ∧ Bform (Real.cos θ) (Real.sin θ) j (Pf θ j) (Real.sin θ ^ hm j) (∑ x ∈ range N, …) (∑ x ∈ range N, …) = Bf θ j
  have dp (P : ℝ[X]) (θ) : HasDerivAt (fun θ => P.eval (Real.cos θ)) _ θ := (P.hasDerivAt _).comp θ (Real.hasDerivAt_cos θ)
  --> dp : ∀ (P : ℝ[X]) (θ : ℝ), HasDerivAt (fun θ => eval (Real.cos θ) P) (eval (Real.cos θ) (derivative P) * -Real.sin θ) θ
  have p1 (θ) : Real.sin θ * (derivative (pol j)).eval (Real.cos θ) = ∑ i ∈ range N, bco j i * kint i ^ 1 * Real.sin (kint i * θ) := by
    have d := dp (pol j) θ
    --> d : HasDerivAt (fun θ => eval (Real.cos θ) (pol j)) (eval (Real.cos θ) (derivative (pol j)) * -Real.sin θ) θ
    simp only [p0] at d
    --> d : HasDerivAt (fun θ => ∑ i ∈ range N, bco j i * ↑(kint i) ^ 0 * Real.cos (↑(kint i) * θ)) … θ
    have := d.unique (.fun_sum fun b _ => ((hasDerivAt_id' θ).const_mul _).cos.const_mul _)
    --> this : eval (Real.cos θ) (derivative (pol j)) * -Real.sin θ = ∑ i ∈ range N, bco j i * ↑(kint i) ^ 0 * (-Real.sin (↑(kint i) * θ) * (↑(kint i) * 1))
    rw [mul_neg, neg_eq_iff_eq_neg, mul_comm] at this
    --> this : Real.sin θ * … = -…
    simp only [this, ← sum_neg_distrib]; /-> ⊢ ∑ x ∈ range N, -(bco j x * ↑(kint x) ^ 0 * (-Real.sin (↑(kint x) * θ) * (↑(kint x) * 1))) = … -/ exact rcongr fun _ _ => by ring
  have p2 : Real.cos θ * (derivative (pol j)).eval (Real.cos θ) + Real.sin θ * ((derivative (derivative (pol j))).eval (Real.cos θ) * -Real.sin θ) =
      ∑ i ∈ range N, bco j i * kint i ^ 2 * Real.cos (kint i * θ) := by
    have d := (Real.hasDerivAt_sin θ).fun_mul (dp (derivative (pol j)) θ)
    --> d : HasDerivAt (fun i => Real.sin i * eval (Real.cos i) (derivative (pol j))) (Real.cos θ * eval (Real.cos θ) (derivative (pol j)) + Real.sin θ * (eval (Real.cos θ) (derivative (derivative (pol j))) * -Real.sin θ)) θ
    simp only [p1] at d
    --> d : HasDerivAt (fun i => ∑ i_1 ∈ range N, bco j i_1 * ↑(kint i_1) ^ 1 * Real.sin (↑(kint i_1) * i)) … θ
    rw [d.unique (.fun_sum fun b _ => ((hasDerivAt_id' θ).const_mul _).sin.const_mul _)]
    --> ⊢ ∑ i ∈ range N, bco j i * ↑(kint i) ^ 1 * (Real.cos (↑(kint i) * θ) * (↑(kint i) * 1)) = …
    exact rcongr fun _ _ => by ring
  rw [← p0, ← p1, ← p2]; refine ⟨rfl, ?_⟩
  --> ⊢ Bform (Real.cos θ) (Real.sin θ) j (Pf θ j) (Real.sin θ ^ hm j) (Real.sin θ * eval (Real.cos θ) (derivative (pol j))) (Real.cos θ * eval (Real.cos θ) (derivative (pol j)) + Real.sin θ * (eval (Real.cos θ) (derivative (derivative (pol j))) * -Real.sin θ)) = Bf θ j
  simp only [Bform, Pf, Bf, Hp, hop]; generalize (1 + Real.cos θ) ^ 2 / aa ^ 2 = c; field_simp; /-> c : ℝ  ⊢ (long) -/ ring

variable (ha : 0 < aa)
include ha

lemma Yt_der (t : ℝ) (ht : 0 ≤ t) : HasDerivAt Yt (-Yt t ^ 2 / (2 * aa ^ 2)) t :=
  ((hasDerivAt_const t _).div ((hasDerivAt_id' t).const_add _) (by positivity)).congr_deriv (by unfold Yt; field_simp; /-> ⊢ 0 * (aa ^ 2 + t) - aa ^ 2 * 2 = -(aa ^ 2 * 2) -/ ring)

lemma S.yt : S (-2) fun z => (Yt (‖z‖ ^ 2) : ℂ) := by
  intro n
  --> n : ℕ  ⊢ Sm n (-2) fun z => ↑(Yt (‖z‖ ^ 2))
  induction n with
  --> ⊢ Sm 0 (-2) fun z => ↑(Yt (‖z‖ ^ 2))
  | zero => trivial
  | succ n ih =>
    --> ih : Sm n (-2) fun z => ↑(Yt (‖z‖ ^ 2))  ⊢ Sm (n + 1) (-2) fun z => ↑(Yt (‖z‖ ^ 2))
    refine ⟨ofRealCLM.contDiff.comp (contDiff_const.div (contDiff_const.add (contDiff_norm_sq ℂ)) fun z => by positivity),
      ⟨2 * (aa ^ 2 + 1), by positivity, fun z => ?_⟩, fun v => ?_⟩
    --> z : ℂ  ⊢ ‖(fun z => ↑(Yt (‖z‖ ^ 2))) z‖ ≤ 2 * (aa ^ 2 + 1) * (1 + ‖z‖) ^ (-2)
    · rw [norm_real, Yt, Real.norm_of_nonneg (by positivity), zpow_neg, zpow_ofNat, ← div_eq_mul_inv, div_le_div_iff₀ (by positivity) (by positivity)]
      --> ⊢ 2 * aa ^ 2 * (1 + ‖z‖) ^ 2 ≤ 2 * (aa ^ 2 + 1) * (aa ^ 2 + ‖z‖ ^ 2)
      linarith [sq_nonneg (aa ^ 2 - ‖z‖)]
    --> v : ℂ  ⊢ Sm n (-2) (D v fun z => ↑(Yt (‖z‖ ^ 2)))
    rw [(HD.radial (Yt_der ha)).eq]
    --> ⊢ Sm n (-2) fun z => 2 * GP.lin v z * ↑(-Yt (‖z‖ ^ 2) ^ 2 / (2 * aa ^ 2))
    convert ((S.lin v).cmul (-1 / aa ^ 2) n).mul (ih.mul ih le_rfl) (j := -2) (by omega) using 2
    --> ⊢ 2 * GP.lin v x✝ * ↑(-Yt (‖x✝‖ ^ 2) ^ 2 / (2 * aa ^ 2)) = -1 / ↑aa ^ 2 * GP.lin v x✝ * (↑(Yt (‖x✝‖ ^ 2)) * ↑(Yt (‖x✝‖ ^ 2)))
    push_cast; /-> ⊢ 2 * GP.lin v x✝ * (-↑(Yt (‖x✝‖ ^ 2)) ^ 2 / (2 * ↑aa ^ 2)) = … -/ ring

def part (j : ℕ) : V := ⟨fun z => Zm (mj j) z * (Yt (‖z‖ ^ 2) ^ hm j * (Yt (‖z‖ ^ 2) ^ 2 * (pol j).eval (Yt (‖z‖ ^ 2) - 1)) / aa ^ hm j : ℝ), by
  --> ⊢ (fun z => Zm (mj j) z * ↑(Yt (‖z‖ ^ 2) ^ hm j * (Yt (‖z‖ ^ 2) ^ 2 * eval (Yt (‖z‖ ^ 2) - 1) (pol j)) / aa ^ hm j)) ∈ V
  have y := S.yt ha
  --> y : S (-2) fun z => ↑(Yt (‖z‖ ^ 2))
  have p := S.sum (k := 0) (range ((pol j).natDegree + 1)) fun i => (((y.mono.add (S.const (-1))).pow i).cmul ((pol j).coeff i)).mono
  --> p : S 0 fun z => ∑ i ∈ range ((pol j).natDegree + 1), ↑((pol j).coeff i) * (↑(Yt (‖z‖ ^ 2)) + -1) ^ i
  have := mj_abs j
  --> this : (mj j).natAbs = hm j
  show S _ _
  --> ⊢ S (-4) fun z => …
  convert (((S.zm (mj j)).mul (j := -4) (y.pow (hm j + 2))).mul (j := -4) p).cmul (1 / aa ^ hm j) using 2
  --> x✝ : ℂ
  --> ⊢ Zm (mj j) x✝ * ↑(Yt (‖x✝‖ ^ 2) ^ hm j * (Yt (‖x✝‖ ^ 2) ^ 2 * eval (Yt (‖x✝‖ ^ 2) - 1) (pol j)) / aa ^ hm j) = 1 / ↑aa ^ hm j * (Zm (mj j) x✝ * ↑(Yt (‖x✝‖ ^ 2)) ^ (hm j + 2) * ∑ i ∈ range ((pol j).natDegree + 1), ↑((pol j).coeff i) * (↑(Yt (‖x✝‖ ^ 2)) + -1) ^ i)
  rw [eval_eq_sum_range]; push_cast; simp only [sub_eq_add_neg]; /-> ⊢ Zm (mj j) x✝ * (↑(Yt (‖x✝‖ ^ 2)) ^ hm j * (↑(Yt (‖x✝‖ ^ 2)) ^ 2 * ∑ x ∈ range ((pol j).natDegree + 1), ↑((pol j).coeff x) * (↑(Yt (‖x✝‖ ^ 2)) + -1) ^ x) / ↑aa ^ hm j) = … -/ ring⟩
def Hpart (j : ℕ) (z : ℂ) : ℂ := Zm (mj j) z * (Yt (‖z‖ ^ 2) ^ hm j * (Yt (‖z‖ ^ 2) * Hp j (Yt (‖z‖ ^ 2) - 1)) / aa ^ hm j : ℝ)

lemma part_op {β} (hb : Om ^ 2 + β ^ 2 = 1) (j z) :
    ∑ i, Dm (vs i) (cs Om β i) (Dm (vs i) (cs Om β i) (part ha j).1) z = -2 * Hpart j z := by
  let F (P : ℝ[X]) (t : ℝ) := Yt t ^ hm j * (Yt t ^ 2 * P.eval (Yt t - 1)) / aa ^ hm j
  have d (P : ℝ[X]) (t : ℝ) (ht : 0 ≤ t) :
      HasDerivAt (F P) (F (C (-1 / (2 * aa ^ 2)) * ((X + 1) * (C (hm j + 2 : ℝ) * P + (X + 1) * derivative P))) t) t := by
    have y := Yt_der ha t ht
    --> y : HasDerivAt Yt (-Yt t ^ 2 / (2 * aa ^ 2)) t
    simp only [F, ← mul_assoc (Yt _ ^ _), ← pow_add]
    --> ⊢ HasDerivAt (fun t => Yt t ^ (hm j + 2) * eval (Yt t - 1) P / aa ^ hm j) (Yt t ^ (hm j + 2) * eval (Yt t - 1) … / aa ^ hm j) t
    refine (((y.pow _).mul ((P.hasDerivAt _).comp t (y.sub_const 1))).div_const _).congr_deriv ?_
    --> ⊢ (↑(hm j + 2) * Yt t ^ (hm j + 2 - 1) * (-Yt t ^ 2 / (2 * aa ^ 2)) * ((fun x => eval x P) ∘ fun x => Yt x - 1) t + (Yt ^ (hm j + 2)) t * (eval (Yt t - 1) (derivative P) * (-Yt t ^ 2 / (2 * aa ^ 2)))) / aa ^ hm j = … / aa ^ hm j
    simp; /-> ⊢ ((↑(hm j) + 2) * Yt t ^ (hm j + 1) * (-Yt t ^ 2 / (2 * aa ^ 2)) * eval (Yt t - 1) P + Yt t ^ (hm j + 2) * …) / aa ^ hm j = Yt t ^ (hm j + 2) * (-1 / (2 * aa ^ 2) * (Yt t * ((↑(hm j) + 2) * eval (Yt t - 1) P + Yt t * eval (Yt t - 1) (derivative P)))) / aa ^ hm j -/ ring
  refine (radial_op Om β (mj j) (d (pol j)) (d _) z).trans ?_
  rw [Hpart]; congr 3
  have y0 : Yt (‖z‖ ^ 2) ≠ 0 := by unfold Yt; /-> ⊢ 2 * aa ^ 2 / (aa ^ 2 + ‖z‖ ^ 2) ≠ 0 -/ positivity
  have e : ‖z‖ ^ 2 = aa ^ 2 * (2 - Yt (‖z‖ ^ 2)) / Yt (‖z‖ ^ 2) := by unfold Yt; field_simp; /-> ⊢ ‖z‖ ^ 2 = aa ^ 2 + ‖z‖ ^ 2 - aa ^ 2 -/ ring
  simp only [F, mj_abs, hb]
  generalize Yt (‖z‖ ^ 2) = y at e y0
  --> y : ℝ;  e : ‖z‖ ^ 2 = aa ^ 2 * (2 - y) / y;  y0 : y ≠ 0  ⊢ (long)
  rw [e]; simp [Hp, hop, mj]; field_simp; ring

end

variable (ha : 0 < aa)
def Psi : V := ∑ j ∈ range HW, part ha j
def HPsi (z : ℂ) : ℂ := ∑ j ∈ range HW, Hpart j z

lemma Psi_weak {β} (hb : Om ^ 2 + β ^ 2 = 1) :
    S (-2) HPsi ∧ ∀ b : V, inner ℂ (Hm Om β (Psi ha)) (Hm Om β b) = 2 * inner ℂ (T HPsi) (J b) := by
  have W (j) := weak Om β (part ha j) (part_op ha hb j)
  --> W : ∀ (j : ℕ), S (-2) (Hpart j) ∧ ∀ (b : ↥V), inner ℂ ((Hm Om β) (part ha j)) ((Hm Om β) b) = 2 * ∫ (z : ℂ), (starRingEnd ℂ) (Hpart j z) * ↑b z
  have s : S (-2) HPsi := S.sum _ fun j => (W j).1
  refine ⟨s, fun b => ?_⟩
  --> b : ↥V
  rw [show J b = T b.1 from rfl, T_inner s (s2 b)]
  --> ⊢ inner ℂ ((Hm Om β) (Psi ha)) ((Hm Om β) b) = 2 * ∫ (z : ℂ), (starRingEnd ℂ) (HPsi z) * ↑b z
  simp only [Psi, HPsi, map_sum, sum_inner, (W _).2, ← mul_sum, sum_mul]
  --> ⊢ 2 * ∑ i ∈ range HW, ∫ (z : ℂ), (starRingEnd ℂ) (Hpart i z) * ↑b z = 2 * ∫ (z : ℂ), ∑ i ∈ range HW, (starRingEnd ℂ) (Hpart i z) * ↑b z
  rw [integral_finsetSum _ fun j _ => S.int ((W j).1.cj.mul (s4 b))]

lemma Psi_pt {θ} (h : θ ∈ Set.Ioo 0 π) (φ : ℝ) :
    (Psi ha).1 (pt aa θ φ) = ee (mj 0 * φ) * (((1 + Real.cos θ) ^ 2 : ℝ) * Ph HW (Pf θ) (step * φ)) ∧
    HPsi (pt aa θ φ) = ee (mj 0 * φ) * ((1 + Real.cos θ : ℝ) * Ph HW (Bf θ) (step * φ)) := by
  have y0 := y_pos h
  --> y0 : 0 < 1 + Real.cos θ
  have y : Yt (‖pt aa θ φ‖ ^ 2) = 1 + Real.cos θ := by
    rw [pt, norm_mul, ee_norm, one_mul, norm_real, Real.norm_eq_abs, sq_abs, Yt]; field_simp; /-> ⊢ 2 * (1 + Real.cos θ) = (1 + Real.cos θ) ^ 2 + Real.sin θ ^ 2 -/ linarith [Real.sin_sq_add_cos_sq θ]
  have z (j) (c : ℝ) : Zm (mj j) (pt aa θ φ) * ((1 + Real.cos θ) ^ hm j * c / aa ^ hm j : ℝ) =
      ee (mj 0 * φ) * ee (j * (step * φ)) * (Real.sin θ ^ hm j * c : ℝ) := by
    rw [pt, show ee φ = (Circle.exp φ : Circle) from rfl, Zm_rot, Zm_real, mj_abs, mul_assoc]; congr 1
    --> ⊢ ↑(Circle.exp φ) ^ mj j = ee (↑(mj 0) * φ) * ee (↑j * (↑step * φ))
    · rw [← ee_add, Circle.coe_exp, ← exp_int_mul, ee]; congr 1; simp [mj]; /-> ⊢ (↑(hsize 1) - ↑(hsize 2) + ↑step * ↑j) * (↑φ * I) = ((↑(hsize 1) - ↑(hsize 2)) * ↑φ + ↑j * (↑step * ↑φ)) * I -/ ring
    --> ⊢ ↑(aa * Real.sin θ / (1 + Real.cos θ)) ^ hm j * … = ↑(Real.sin θ ^ hm j * c)
    · rw [← ofReal_pow, ← ofReal_mul, div_pow, mul_pow]; congr 1; /-> ⊢ aa ^ hm j * Real.sin θ ^ hm j / (1 + Real.cos θ) ^ hm j * … = Real.sin θ ^ hm j * c -/ field_simp
  simp only [Psi, HPsi, Submodule.coe_sum, Finset.sum_apply, part, Hpart, y, z, add_sub_cancel_left, Ph, mul_sum, Pf, Bf]
  constructor <;> exact rcongr fun _ _ => by push_cast; ring

/-- Components with the parity of a function on the sphere. -/
def Par (P : ℝ → ℕ → ℝ) : Prop := ∀ θ j, P (-θ) j = (-1) ^ hm j * P θ j
lemma Pf_par : Par Pf := fun θ j => by simp only [Pf, Real.sin_neg, Real.cos_neg]; /-> ⊢ (-Real.sin θ) ^ hm j * Polynomial.eval (Real.cos θ) (pol j) = (-1) ^ hm j * (Real.sin θ ^ hm j * Polynomial.eval (Real.cos θ) (pol j)) -/ ring
lemma Bf_par : Par Bf := fun θ j => by simp only [Bf, Real.sin_neg, Real.cos_neg]; /-> ⊢ (-Real.sin θ) ^ hm j * Hp j (Real.cos θ) = (-1) ^ hm j * (Real.sin θ ^ hm j * Hp j (Real.cos θ)) -/ ring
lemma Par.ph {P} (h : Par P) (θ φ : ℝ) : Ph HW (P (-θ)) φ = ee (mj 0 * π) * Ph HW (P θ) (φ + step * π) := by
  simp only [Ph, mul_sum, h θ]
  --> ⊢ ∑ x ∈ range HW, ↑((-1) ^ hm x * P θ x) * ee (↑x * φ) = ∑ i ∈ range HW, ee (↑(mj 0) * π) * (↑(P θ i) * ee (↑i * (φ + ↑step * π)))
  refine rcongr fun j _ => ?_
  --> j : ℕ;  x✝ : j < HW
  --> ⊢ ↑((-1) ^ hm j * P θ j) * ee (↑j * φ) = ee (↑(mj 0) * π) * (↑(P θ j) * ee (↑j * (φ + ↑step * π)))
  have : (-1 : ℂ) ^ hm j = ee (mj 0 * π) * ee (j * (step * π)) := by
    rw [← ee_add, show mj 0 * π + j * (step * π) = mj j * π by simp [mj]; ring, ← mj_abs, ee, ofReal_mul, ofReal_intCast, mul_assoc, exp_int_mul, exp_pi_mul_I]
    --> ⊢ (-1) ^ (mj j).natAbs = (-1) ^ mj j
    simp [neg_one_pow_eq_ite, neg_one_zpow_eq_ite]
  push_cast; rw [this, mul_add, ee_add]; /-> ⊢ ee (↑(mj 0) * π) * ee (↑j * (↑step * π)) * ↑(P θ j) * ee (↑j * φ) = ee (↑(mj 0) * π) * (↑(P θ j) * (ee (↑j * φ) * ee (↑j * (↑step * π)))) -/ ring

lemma Ph_theta {P : ℝ → ℕ → ℝ} {d} (h : ∀ j, TR d (P · j)) (φ) : Tr (-d) d fun θ => Ph HW (P θ) φ :=
  Tr.sum fun j _ => Tr.mul (h j) (Tr.const _)

lemma mean_even {G : ℝ → ℝ → ℝ} {d} (t : ∀ θ, TR d (G θ)) (h : ∀ θ φ, G (-θ) φ = G θ (φ + step * π)) (θ : ℝ) :
    ∫ φ in -π..π, G (-θ) (step * φ) = ∫ φ in -π..π, G θ (step * φ) := by
  have p : Function.Periodic (fun φ => G θ (step * φ)) (2 * π) := fun φ => by
    --> φ : ℝ  ⊢ (fun φ => G θ (↑step * φ)) (φ + 2 * π) = (fun φ => G θ (↑step * φ)) φ
    have := h (-θ) (step * φ); rw [neg_neg, h θ] at this; simp only [this]; congr 1; /-> this : G θ (↑step * φ) = G θ (↑step * φ + ↑step * π + ↑step * π)  ⊢ ↑step * (φ + 2 * π) = ↑step * φ + ↑step * π + ↑step * π -/ ring
  simp only [h, ← mul_add]
  --> ⊢ ∫ (φ : ℝ) in -π..π, G θ (↑step * (φ + π)) = ∫ (φ : ℝ) in -π..π, G θ (↑step * φ)
  rw [intervalIntegral.integral_comp_add_right (fun φ => G θ (step * φ))]
  --> ⊢ ∫ (x : ℝ) in -π + π..π + π, G θ (↑step * x) = ∫ (φ : ℝ) in -π..π, G θ (↑step * φ)
  convert p.intervalIntegral_add_eq (-π + π) (-π) using 2 <;> ring

def Rf (θ : ℝ) (j : ℕ) : ℝ := Bf θ j - mu * (1 + Real.cos θ) * Pf θ j
def RR (θ φ : ℝ) : ℂ := Ph HW (Rf θ) φ + (g / Norm0 * (1 + Real.cos θ) ^ 5 : ℝ) * ((‖Ph HW (Pf θ) φ‖ ^ 2 : ℝ) * Ph HW (Pf θ) φ)
def resid (z : ℂ) : ℂ := HPsi z + ((-mu : ℝ) * (Psi ha).1 z + (g / Norm0 : ℝ) * (conj ((Psi ha).1 z) * (Psi ha).1 z * (Psi ha).1 z))

variable (F : Facts)
def more := F.2.2.2.2.2.2.2.2.2.2.2.2.2.2.2
include F

lemma quadratic_int {f : ℂ → ℂ} (hf : S (-2) f) {B : ℝ → ℕ → ℝ} {k : ℕ} (hk : k ≤ 2) (pB : Par B) (tB : ∀ j, TR (HL + 3) (B · j))
    (h : ∀ θ ∈ Set.Ioo 0 π, ∀ φ, f (pt aa θ φ) = ee (mj 0 * φ) * (((1 + Real.cos θ) ^ k : ℝ) * Ph HW (B θ) (step * φ))) :
    (inner ℂ (T f) (J (Psi ha))).re = aa ^ 2 * ∑ q ∈ range NT, wth q * (2 * π * (1 + Real.cos (ang NT q)) ^ k * ∑ j ∈ range HW, B (ang NT q) j * Pf (ang NT q) j) := by
  obtain ⟨⟨-, st, n1, -⟩, sn, -⟩ := more F
  --> st : 0 < step;  n1 : 4 * HL + 6 < NT;  sn : ∀ q < NT, Real.sin (ang NT q) ≠ 0
  have i := S.int (hf.cj.mul (s4 (Psi ha)))
  --> i : Integrable (fun z => (starRingEnd ℂ) (f z) * ↑(Psi ha) z) volume
  rw [show J (Psi ha) = T (Psi ha).1 from rfl, T_inner hf (s2 _), ← RCLike.re_to_complex, ← integral_re i,
    sphere_int ha i.re (G := fun θ φ => (1 + Real.cos θ) ^ k * rr (Ph HW (B θ) (step * φ)) (Ph HW (Pf θ) (step * φ)))]
  --> ⊢ aa ^ 2 * ∫ (θ : ℝ) in 0..π, (∫ (φ : ℝ) in -π..π, (1 + Real.cos θ) ^ k * rr (Ph HW (B θ) (↑step * φ)) (Ph HW (Pf θ) (↑step * φ))) * Real.sin θ = …
  · simp only [intervalIntegral.integral_const_mul, Ph_parseval _ _ _ st]
    --> ⊢ aa ^ 2 * ∫ (θ : ℝ) in 0..π, (1 + Real.cos θ) ^ k * (2 * π * ∑ j ∈ range HW, B θ j * Pf θ j) * Real.sin θ = …
    rw [((TR.y.pow k).mul (e := 2 * HL + 5) ((TR.sum fun j _ => (tB j).mul (e := 2 * HL + 3) (Pf_tr j)).cmul _)).fejer (fun θ => by
      --> θ : ℝ  ⊢ (1 + Real.cos (-θ)) ^ k * (2 * π * ∑ j ∈ range HW, B (-θ) j * Pf (-θ) j) = …
      have e (n : ℕ) (a b : ℝ) : (-1) ^ n * a * ((-1) ^ n * b) = a * b := by rw [mul_mul_mul_comm, ← mul_pow]; /-> ⊢ (-1 * -1) ^ n * (a * b) = a * b -/ simp
      simp only [Real.cos_neg, pB θ, Pf_par θ, e]) (by omega)]
    --> ⊢ aa ^ 2 * ∑ q ∈ range NT, wth q * ((1 + Real.cos (ang NT q)) ^ k * (2 * π * …)) = aa ^ 2 * ∑ q ∈ range NT, wth q * (2 * π * (1 + Real.cos (ang NT q)) ^ k * ∑ j ∈ range HW, B (ang NT q) j * Pf (ang NT q) j)
    congr 1; /-> ⊢ ∑ q ∈ range NT, wth q * ((1 + Real.cos (ang NT q)) ^ k * (2 * π * ∑ j ∈ range HW, B (ang NT q) j * Pf (ang NT q) j)) = ∑ q ∈ range NT, wth q * (2 * π * (1 + Real.cos (ang NT q)) ^ k * ∑ j ∈ range HW, B (ang NT q) j * Pf (ang NT q) j) -/ exact rcongr fun q hq => by ring
  --> ⊢ ∀ θ ∈ Set.Ioo 0 π, ∀ (φ : ℝ), RCLike.re ((starRingEnd ℂ) (f (pt aa θ φ)) * ↑(Psi ha) (pt aa θ φ)) = (1 + Real.cos θ) ^ 2 * ((1 + Real.cos θ) ^ k * rr (Ph HW (B θ) (↑step * φ)) (Ph HW (Pf θ) (↑step * φ)))
  · intro θ hθ φ
    --> θ : ℝ;  hθ : θ ∈ Set.Ioo 0 π;  φ : ℝ
    rw [h θ hθ, (Psi_pt ha hθ φ).1, map_mul (starRingEnd ℂ), mul_mul_mul_comm, conj_mul', ee_norm, ofReal_one, one_pow, one_mul]
    --> ⊢ RCLike.re ((starRingEnd ℂ) (↑((1 + Real.cos θ) ^ k) * Ph HW (B θ) (↑step * φ)) * (↑((1 + Real.cos θ) ^ 2) * Ph HW (Pf θ) (↑step * φ))) = …
    show rr _ _ = _
    --> ⊢ rr (↑((1 + Real.cos θ) ^ k) * Ph HW (B θ) (↑step * φ)) (↑((1 + Real.cos θ) ^ 2) * Ph HW (Pf θ) (↑step * φ)) = (1 + Real.cos θ) ^ 2 * ((1 + Real.cos θ) ^ k * rr (Ph HW (B θ) (↑step * φ)) (Ph HW (Pf θ) (↑step * φ)))
    rw [rr_l, rr_r]; /-> ⊢ (1 + Real.cos θ) ^ k * ((1 + Real.cos θ) ^ 2 * …) = (1 + Real.cos θ) ^ 2 * ((1 + Real.cos θ) ^ k * rr (Ph HW (B θ) (↑step * φ)) (Ph HW (Pf θ) (↑step * φ))) -/ ring

omit F in
def tf (q : ℕ) (f : ℕ → ℝ) : ℕ → ℕ → ℝ := fft (fun x => x) (fun p => ang NT (q + T0n * p)) 1 T1 T2 T3 T4 (2 * TJ + 1) TJ f
omit F in
def ff (d : ℕ) (f : ℕ → ℝ) : ℕ → ℕ → ℝ := fft (cut d) (ang NA) F0 F1 F2 F3 F4 FJ FO f
omit F in
def spow (s : ℝ) (j : ℕ) : ℝ := s ^ (32 * (hm j / 32)) * s ^ (hm j % 32)
omit F in
lemma spow_eq (s j) : spow s j = s ^ hm j := by rw [spow, ← pow_add, Nat.div_add_mod]
omit F in
lemma cut_eq (d x) : cut d x = x := add_sub_cancel_right _ _

lemma tf_eq (q f p) : tf q f 0 p = (Tf f (ang NT (q + T0n * p))).re ∧ tf q f 1 p = (Tf f (ang NT (q + T0n * p))).im := by
  have n : 0 < NT := Nat.zero_lt_of_lt (more F).1.2.2.1
  have := Nat.pos_of_mul_pos_left n; have := Nat.pos_of_mul_pos_right n
  --> this✝ : 0 < T1 * T2 * T3 * T4;  this : 0 < T0n
  have e : (⟨tf q f 0 p, tf q f 1 p⟩ : ℂ) = Tf f (ang NT (q + T0n * p)) := (fft_eq (fun _ => rfl) _ _ f (fun p => by
    --> ⊢ ↑(1 * (T1 * T2 * T3 * T4)) * (ang NT (q + T0n * p) - ang NT (q + T0n * 0)) = 2 * π * ↑p
    simp only [ang, NT]; generalize T1 * T2 * T3 * T4 = S at *; push_cast; field_simp; ring) p).trans (by simp [Tf, kint])
  exact Complex.ext_iff.1 e

lemma ff_eq (d f p) : ff d f 0 p = (Ph HW f (ang NA p)).re ∧ ff d f 1 p = (Ph HW f (ang NA p)).im := by
  have n : 0 < NA := by have := (more F).1.2.2.2.2; /-> this : 3 * HW < 2 * NA -/ omega
  have e : (⟨ff d f 0 p, ff d f 1 p⟩ : ℂ) = Ph HW f (ang NA p) := (fft_eq (cut_eq d) _ _ f (fun p => by
    --> ⊢ ↑(F0 * (F1 * F2 * F3 * F4)) * (ang NA p - ang NA 0) = 2 * π * ↑p
    simp only [ang, ← NA.eq_1]; push_cast; field_simp; ring) p).trans (by simp [Ph, HW, FO])
  exact Complex.ext_iff.1 e

lemma sin_ne {q p} (hq : q < T0n) (hp : p < T1 * T2 * T3 * T4) : Real.sin (ang NT (q + T0n * p)) ≠ 0 :=
  (more F).2.1 _ (by unfold NT; /-> ⊢ q + T0n * p < T0n * (T1 * T2 * T3 * T4) -/ nlinarith)

lemma Psi_norm : ‖J (Psi ha)‖ ^ 2 = Norm0 := by
  rw [norm_re]
  --> ⊢ (inner ℂ (J (Psi ha)) (J (Psi ha))).re = Norm0
  refine (quadratic_int ha F (s2 (Psi ha)) le_rfl Pf_par (fun j => (Pf_tr j).mono) fun θ h φ => (Psi_pt ha h φ).1).trans ?_
  --> ⊢ aa ^ 2 * ∑ q ∈ range NT, wth q * (2 * π * (1 + Real.cos (ang NT q)) ^ 2 * ∑ j ∈ range HW, Pf (ang NT q) j * Pf (ang NT q) j) = Norm0
  have e (q) : sectorN q = ∑ i ∈ range (T1 * T2 * T3 * T4), wth (q + T0n * i) * (2 * π * (1 + Real.cos (ang NT (q + T0n * i))) ^ 2 *
    ∑ j ∈ range HW, (spow (Real.sin (ang NT (q + T0n * i))) j * tf q (bco j) 0 i) ^ 2) := rfl
  refine congrArg _ ((sum_split _ T0n _).trans (rcongr fun q hq => (rcongr fun p hp => ?_).trans (e q).symm))
  --> q : ℕ;  hq : q < T0n;  p : ℕ;  hp : p < T1 * T2 * T3 * T4
  --> ⊢ wth (q + T0n * p) * (2 * π * (1 + Real.cos (ang NT (q + T0n * p))) ^ 2 * ∑ j ∈ range HW, Pf (ang NT (q + T0n * p)) j * Pf (ang NT (q + T0n * p)) j) = wth (q + T0n * p) * (2 * π * (1 + Real.cos (ang NT (q + T0n * p))) ^ 2 * ∑ j ∈ range HW, (spow (Real.sin (ang NT (q + T0n * p))) j * tf q (bco j) 0 p) ^ 2)
  congr 2; refine rcongr fun j _ => ?_
  --> j : ℕ;  x✝ : j < HW
  --> ⊢ Pf (ang NT (q + T0n * p)) j * Pf (ang NT (q + T0n * p)) j = (spow (Real.sin (ang NT (q + T0n * p))) j * tf q (bco j) 0 p) ^ 2
  rw [spow_eq, (tf_eq F _ _ _).1, ← sq, ← (values j (sin_ne F hq hp)).1]; /-> ⊢ (Real.sin (ang NT (q + T0n * p)) ^ hm j * (Tf (fun i => bco j i * kpow 0 i) (ang NT (q + T0n * p))).re) ^ 2 = (Real.sin (ang NT (q + T0n * p)) ^ hm j * (Tf (bco j) (ang NT (q + T0n * p))).re) ^ 2 -/ simp only [kpow, pow_zero, mul_one]

lemma Psi_kin : ‖Hm Om beta (Psi ha)‖ ^ 2 / 2 =
    aa ^ 2 * ∑ q ∈ range NT, wth q * (2 * π * (1 + Real.cos (ang NT q)) ^ 1 * ∑ j ∈ range HW, Bf (ang NT q) j * Pf (ang NT q) j) := by
  obtain ⟨s, W⟩ := Psi_weak ha (beta_sq F)
  --> s : S (-2) HPsi
  --> W : ∀ (b : ↥V), inner ℂ ((Hm Om beta) (Psi ha)) ((Hm Om beta) b) = 2 * inner ℂ (T HPsi) (J b)
  rw [norm_re, W, show ∀ z : ℂ, (2 * z).re / 2 = z.re by simp,
    quadratic_int ha F s (k := 1) (by omega) Bf_par Bf_tr fun θ h φ => by rw [pow_one, (Psi_pt ha h φ).2]]

lemma Psi_int : ‖rho (Psi ha) (Psi ha)‖ ^ 2 = aa ^ 2 * ∑ q ∈ range NT,
    wth q * (2 * π / NA * ((1 + Real.cos (ang NT q)) ^ 6 * ∑ p ∈ range NA, (‖Ph HW (Pf (ang NT q)) (ang NA p)‖ ^ 2) ^ 2)) := by
  obtain ⟨⟨-, st, n1, -, n3⟩, sn, -⟩ := more F
  --> st : 0 < step;  n1 : 4 * HL + 6 < NT;  n3 : 3 * HW < 2 * NA;  sn : ∀ q < NT, Real.sin (ang NT q) ≠ 0
  let G (θ φ : ℝ) := (1 + Real.cos θ) ^ 6 * (‖Ph HW (Pf θ) φ‖ ^ 2 * ‖Ph HW (Pf θ) φ‖ ^ 2)
  have t1 (θ) : TR (2 * HW) (G θ) := have s : TR HW _ := (Ph_tr HW (Pf θ)).sq; (s.mul s).cmul _
  have t2 (φ) : TR (4 * HL + 6) (G · φ) := have s : TR (2 * HL) _ := (Ph_theta Pf_tr φ).sq; (TR.y.pow 6).mul (s.mul s le_rfl)
  have m (θ) := (t1 θ).circle (N := NA) (fun φ => by simp [G, Ph_neg]) (by omega) st
  --> m : ∀ (θ : ℝ), ∫ (x : ℝ) in -π..π, G θ (↑step * x) = 2 * π / ↑NA * ∑ q ∈ range NA, G θ (ang NA q)
  have e := mean_even t1 fun θ φ => by simp [G, Pf_par.ph]
  --> e : ∀ (θ : ℝ), ∫ (φ : ℝ) in -π..π, G (-θ) (↑step * φ) = ∫ (φ : ℝ) in -π..π, G θ (↑step * φ)
  rw [rho_norm, sphere_int ha (int4 _) (G := fun θ φ => G θ (step * φ)) fun θ h φ => by
    --> θ : ℝ;  h : θ ∈ Set.Ioo 0 π;  φ : ℝ
    --> ⊢ ‖↑(Psi ha) (pt aa θ φ)‖ ^ 4 = (1 + Real.cos θ) ^ 2 * G θ (↑step * φ)
    simp only [(Psi_pt ha h φ).1, norm_mul, ee_norm, norm_real, Real.norm_of_nonneg (sq_nonneg _), G]; /-> ⊢ (1 * ((1 + Real.cos θ) ^ 2 * ‖Ph HW (Pf θ) (↑step * φ)‖)) ^ 4 = (1 + Real.cos θ) ^ 2 * ((1 + Real.cos θ) ^ 6 * (‖Ph HW (Pf θ) (↑step * φ)‖ ^ 2 * ‖Ph HW (Pf θ) (↑step * φ)‖ ^ 2)) -/ ring]
  --> ⊢ aa ^ 2 * ∫ (θ : ℝ) in 0..π, (∫ (φ : ℝ) in -π..π, G θ (↑step * φ)) * Real.sin θ = …
  simp only [m] at e ⊢
  --> e : ∀ (θ : ℝ), 2 * π / ↑NA * ∑ q ∈ range NA, G (-θ) (ang NA q) = 2 * π / ↑NA * ∑ q ∈ range NA, G θ (ang NA q)
  --> ⊢ aa ^ 2 * ∫ (θ : ℝ) in 0..π, (2 * π / ↑NA * ∑ q ∈ range NA, G θ (ang NA q)) * Real.sin θ = …
  rw [((TR.sum fun p _ => t2 _).cmul _).fejer e n1]
  --> ⊢ aa ^ 2 * ∑ q ∈ range NT, wth q * (2 * π / ↑NA * ∑ j ∈ range NA, G (ang NT q) (ang NA j)) = …
  simp only [G, ← mul_sum, ← sq]

omit F in
def flag (q : ℕ) : ℝ := if (∑ p ∈ range NA, ‖RR (ang NT q) (ang NA p)‖ ^ 2) / NA ≤ tol then 0 else 1000

omit F in
def circleForm (q : ℕ) (P B : ℕ → ℝ) : ℝ :=
  let y := 1 + Real.cos (ang NT q)
  let z (d : ℕ) := ff d fun j => cut d (if d = 0 then P j else B j - mu * y * P j)
  aa ^ 2 * wth q * (2 * π) * (y * (∑ j ∈ range HW, B j * P j) / Norm0 + g / 2 * y ^ 6 * (∑ p ∈ range NA, (z 0 0 p ^ 2 + z 0 1 p ^ 2) ^ 2) / NA / Norm0 ^ 2) +
    if (∑ p ∈ range NA, defect (cut 1 (g / Norm0 * y ^ 5)) (cut 1 (z 0 0 p)) (cut 1 (z 0 1 p)) (z 1 0 p) (z 1 1 p)) / NA ≤ tol then 0 else 1000

lemma Eup_eq : Eup = ‖Hm Om beta (Psi ha)‖ ^ 2 / 2 / Norm0 + g / 2 * ‖rho (Psi ha) (Psi ha)‖ ^ 2 / Norm0 ^ 2 + ∑ q ∈ range NT, flag q := by
  have e (q) : sectorE q = ∑ i ∈ range (T1 * T2 * T3 * T4),
    let θ := ang NT (q + T0n * i)
    let t (d j h : ℕ) := tf q (fun i => bco j i * kpow d i) h i
    circleForm (q + T0n * i) (fun j => spow (Real.sin θ) j * t 0 j 0)
      fun j => Bform (Real.cos θ) (Real.sin θ) j (spow (Real.sin θ) j * t 0 j 0) (spow (Real.sin θ) j) (t 1 j 1) (t 2 j 0) := rfl
  trans ∑ q ∈ range NT, circleForm q (Pf (ang NT q)) (Bf (ang NT q))
  --> ⊢ Eup = ∑ q ∈ range NT, circleForm q (Pf (ang NT q)) (Bf (ang NT q))
  · refine Eq.trans (rcongr fun q hq => (e q).trans (rcongr fun p hp => ?_)) (sum_split _ T0n _).symm
    --> q : ℕ;  hq : q < T0n;  p : ℕ;  hp : p < T1 * T2 * T3 * T4
    --> ⊢ (let θ := ang NT (q + T0n * p); let t := fun d j h => tf q (fun i => bco j i * kpow d i) h p; circleForm (q + T0n * p) (fun j => spow (Real.sin θ) j * t 0 j 0) fun j => Bform (Real.cos θ) (Real.sin θ) j (spow (Real.sin θ) j * t 0 j 0) (spow (Real.sin θ) j) (t 1 j 1) (t 2 j 0)) = circleForm (q + T0n * p) (Pf (ang NT (q + T0n * p))) (Bf (ang NT (q + T0n * p)))
    have v (j) := values j (sin_ne F hq hp)
    simp only [spow_eq, (tf_eq F _ _ _).1, (tf_eq F _ _ _).2, (v _).1, (v _).2]
  --> ⊢ ∑ q ∈ range NT, circleForm q (Pf (ang NT q)) (Bf (ang NT q)) = …
  rw [Psi_kin ha F, Psi_int ha F]
  --> ⊢ … = (aa ^ 2 * ∑ q ∈ range NT, wth q * (2 * π * (1 + Real.cos (ang NT q)) ^ 1 * ∑ j ∈ range HW, Bf (ang NT q) j * Pf (ang NT q) j)) / Norm0 + g / 2 * (aa ^ 2 * ∑ q ∈ range NT, wth q * (2 * π / ↑NA * ((1 + Real.cos (ang NT q)) ^ 6 * ∑ p ∈ range NA, (‖Ph HW (Pf (ang NT q)) (ang NA p)‖ ^ 2) ^ 2))) / Norm0 ^ 2 + ∑ q ∈ range NT, flag q
  simp only [mul_sum (range NT), sum_div (range NT), ← sum_add_distrib]
  --> ⊢ … = ∑ x ∈ range NT, (aa ^ 2 * (wth x * (2 * π * (1 + Real.cos (ang NT x)) ^ 1 * ∑ j ∈ range HW, Bf (ang NT x) j * Pf (ang NT x) j)) / Norm0 + g / 2 * (aa ^ 2 * (wth x * (2 * π / ↑NA * ((1 + Real.cos (ang NT x)) ^ 6 * ∑ p ∈ range NA, (‖Ph HW (Pf (ang NT x)) (ang NA p)‖ ^ 2) ^ 2)))) / Norm0 ^ 2 + flag x)
  refine rcongr fun q _ => ?_
  --> q : ℕ;  x✝ : q < NT
  --> ⊢ … = aa ^ 2 * (wth q * (2 * π * (1 + Real.cos (ang NT q)) ^ 1 * ∑ j ∈ range HW, Bf (ang NT q) j * Pf (ang NT q) j)) / Norm0 + g / 2 * (aa ^ 2 * (wth q * (2 * π / ↑NA * ((1 + Real.cos (ang NT q)) ^ 6 * ∑ p ∈ range NA, (‖Ph HW (Pf (ang NT q)) (ang NA p)‖ ^ 2) ^ 2)))) / Norm0 ^ 2 + flag q
  simp only [circleForm, cut_eq, (ff_eq F _ _ _).1, (ff_eq F _ _ _).2, if_true, one_ne_zero, if_false, ← Rf.eq_1, ← nsq, flag]
  have d (θ φ) : defect (g / Norm0 * (1 + Real.cos θ) ^ 5) (Ph HW (Pf θ) φ).re (Ph HW (Pf θ) φ).im (Ph HW (Rf θ) φ).re (Ph HW (Rf θ) φ).im = ‖RR θ φ‖ ^ 2 := by
    simp only [RR, defect, cut_eq, nsq, add_re, add_im, re_ofReal_mul, im_ofReal_mul]; ring
  simp only [d]; ring

lemma resid_s : S (-2) (resid ha) :=
  (Psi_weak ha (beta_sq F)).1.add (((s2 _).cmul _).add (((srho _ _).mul (s4 _)).cmul _))

lemma Psi_res (ok : ∀ q < NT, flag q = 0) : ‖T (resid ha)‖ ^ 2 ≤ aa ^ 2 * (2 * π ^ 2 * tol) := by
  obtain ⟨⟨-, st, -, n2, n3⟩, sn, -⟩ := more F
  --> st : 0 < step;  n2 : 6 * HL + 10 < 2 * NT;  n3 : 3 * HW < 2 * NA
  --> sn : ∀ q < NT, Real.sin (ang NT q) ≠ 0
  let G (θ φ : ℝ) := ‖RR θ φ‖ ^ 2
  have t1 (θ) : TR (3 * HW) (G θ) := have s := Ph_tr HW (Pf θ)
    Tr.sq (a := -HW) (b := 2 * HW) ((Ph_tr HW _).mono.add (((s.sq (d := HW)).mul s).cmul _))
  have tR (j) : TR (HL + 3) (Rf · j) := ((Bf_tr j).add ((TR.y.cmul (-mu)).mul (Pf_tr j))).congr fun _ => by simp only [Rf]; /-> j : ℕ;  x✝ : ℝ  ⊢ Bf x✝ j + -mu * (1 + Real.cos x✝) * Pf x✝ j = Bf x✝ j - mu * (1 + Real.cos x✝) * Pf x✝ j -/ ring
  have t2 (φ) : TR (6 * HL + 10) (G · φ) := have s := Ph_theta Pf_tr φ
    Tr.sq (a := -(3 * HL + 5)) (b := 3 * HL + 5) ((Ph_theta tR φ).mono.add (Tr.mul ((TR.y.pow 5).cmul _) ((s.sq (d := 2 * HL)).mul s le_rfl le_rfl)))
  have m (θ) := (t1 θ).circle (N := NA) (fun φ => by
    --> θ φ : ℝ  ⊢ G θ (-φ) = G θ φ
    simp only [G]; rw [← norm_conj (RR θ φ)]; simp only [RR, Ph_neg, map_add, map_mul, conj_ofReal, norm_conj]) n3 st
  --> m : ∀ (θ : ℝ), ∫ (x : ℝ) in -π..π, G θ (↑step * x) = 2 * π / ↑NA * ∑ q ∈ range NA, G θ (ang NA q)
  have pR : Par Rf := fun θ j => by simp only [Rf, Bf_par θ, Pf_par θ, Real.cos_neg]; /-> θ : ℝ;  j : ℕ  ⊢ (-1) ^ hm j * Bf θ j - mu * (1 + Real.cos θ) * ((-1) ^ hm j * Pf θ j) = (-1) ^ hm j * (Bf θ j - mu * (1 + Real.cos θ) * Pf θ j) -/ ring
  have e := mean_even t1 fun θ φ => by
    --> θ φ : ℝ  ⊢ G (-θ) φ = G θ (φ + ↑step * π)
    have : RR (-θ) φ = ee (mj 0 * π) * RR θ (φ + step * π) := by
      simp only [RR, pR.ph, Pf_par.ph, Real.cos_neg, norm_mul, ee_norm, one_mul]; /-> ⊢ ee (↑(mj 0) * π) * Ph HW (Rf θ) (φ + ↑step * π) + ↑(g / Norm0 * (1 + Real.cos θ) ^ 5) * (↑(‖Ph HW (Pf θ) (φ + ↑step * π)‖ ^ 2) * (ee (↑(mj 0) * π) * Ph HW (Pf θ) (φ + ↑step * π))) = ee (↑(mj 0) * π) * (Ph HW (Rf θ) (φ + ↑step * π) + ↑(g / Norm0 * (1 + Real.cos θ) ^ 5) * (↑(‖Ph HW (Pf θ) (φ + ↑step * π)‖ ^ 2) * Ph HW (Pf θ) (φ + ↑step * π))) -/ ring
    simp [G, this]
  --> e : ∀ (θ : ℝ), ∫ (φ : ℝ) in -π..π, G (-θ) (↑step * φ) = ∫ (φ : ℝ) in -π..π, G θ (↑step * φ)
  rw [T_norm (resid_s ha F), sphere_int ha (resid_s ha F).int2 (G := fun θ φ => G θ (step * φ)) fun θ h φ => by
    --> θ : ℝ;  h : θ ∈ Set.Ioo 0 π;  φ : ℝ
    --> ⊢ ‖resid ha (pt aa θ φ)‖ ^ 2 = (1 + Real.cos θ) ^ 2 * G θ (↑step * φ)
    have r (φ) : Ph HW (Rf θ) φ = Ph HW (Bf θ) φ - (mu * (1 + Real.cos θ) : ℝ) * Ph HW (Pf θ) φ := by
      simp only [Ph, Rf, mul_sum, ← sum_sub_distrib]; /-> ⊢ ∑ j ∈ range HW, ↑(Bf θ j - mu * (1 + Real.cos θ) * Pf θ j) * ee (↑j * φ) = ∑ x ∈ range HW, (↑(Bf θ x) * ee (↑x * φ) - ↑(mu * (1 + Real.cos θ)) * (↑(Pf θ x) * ee (↑x * φ))) -/ exact rcongr fun _ _ => by push_cast; /-> x✝¹ : ℕ;  x✝ : x✝¹ < HW  ⊢ (↑(Bf θ x✝¹) - ↑mu * (1 + cos ↑θ) * ↑(Pf θ x✝¹)) * ee (↑x✝¹ * φ) = ↑(Bf θ x✝¹) * ee (↑x✝¹ * φ) - ↑mu * (1 + cos ↑θ) * (↑(Pf θ x✝¹) * ee (↑x✝¹ * φ)) -/ ring
    have : resid ha (pt aa θ φ) = ee (mj 0 * φ) * ((1 + Real.cos θ : ℝ) * RR θ (step * φ)) := by
      rw [resid, conj_mul', (Psi_pt ha h φ).1, (Psi_pt ha h φ).2, RR, r]
      simp only [norm_mul, ee_norm, norm_real, Real.norm_of_nonneg (sq_nonneg _)]; push_cast; ring
    simp only [this, norm_mul, ee_norm, one_mul, norm_real, mul_pow, Real.norm_eq_abs, sq_abs, G]]
  --> ⊢ aa ^ 2 * ∫ (θ : ℝ) in 0..π, (∫ (φ : ℝ) in -π..π, G θ (↑step * φ)) * Real.sin θ ≤ aa ^ 2 * (2 * π ^ 2 * tol)
  simp only [m] at e ⊢
  --> e : ∀ (θ : ℝ), 2 * π / ↑NA * ∑ q ∈ range NA, G (-θ) (ang NA q) = 2 * π / ↑NA * ∑ q ∈ range NA, G θ (ang NA q)
  --> ⊢ aa ^ 2 * ∫ (θ : ℝ) in 0..π, (2 * π / ↑NA * ∑ q ∈ range NA, G θ (ang NA q)) * Real.sin θ ≤ aa ^ 2 * (2 * π ^ 2 * tol)
  refine mul_le_mul_of_nonneg_left ((((TR.sum fun p _ => t2 _).cmul _).upper e n2 fun θ => by positivity).trans
    ((rmono (g := fun _ => 2 * π ^ 2 / NT * tol) fun q hq => ?_).trans_eq ?_)) (sq_nonneg _)
  --> q : ℕ;  hq : q < NT
  --> ⊢ π / ↑NT * (2 * π / ↑NA * ∑ j ∈ range NA, G (ang NT q) (ang NA j)) ≤ 2 * π ^ 2 / ↑NT * tol
  · refine le_trans (le_of_eq ?_) (mul_le_mul_of_nonneg_left (of_not_not fun h => by simpa using (if_neg h).symm.trans (ok q hq)) (by positivity))
    --> ⊢ … = 2 * π ^ 2 / ↑NT * ((∑ p ∈ range NA, ‖RR (ang NT q) (ang NA p)‖ ^ 2) / ↑NA)
    simp only [G]; /-> ⊢ π / ↑NT * (2 * π / ↑NA * ∑ x ∈ range NA, ‖RR (ang NT q) (ang NA x)‖ ^ 2) = 2 * π ^ 2 / ↑NT * ((∑ x ∈ range NA, ‖RR (ang NT q) (ang NA x)‖ ^ 2) / ↑NA) -/ ring
  --> ⊢ ∑ i ∈ range NT, 2 * π ^ 2 / ↑NT * tol = 2 * π ^ 2 * tol
  · have : (NT : ℝ) ≠ 0 := by norm_cast; omega
    rw [sum_const, card_range, nsmul_eq_mul]; /-> ⊢ ↑NT * (2 * π ^ 2 / ↑NT * tol) = 2 * π ^ 2 * tol -/ field_simp

lemma trial0 : ∃ a : V, ‖J a‖ ^ 2 = 1 ∧ En g Om beta a = Eup ∧ ∀ η, firstVar g Om beta mu a η ^ 2 ≤ Res0 / Norm0 * ‖J η‖ ^ 2 := by
  obtain ⟨⟨ha, -⟩, -, ⟨N0, -, -, -, -, -, -, -, -, small, -⟩, -⟩ := more F
  --> ha : 0 < aa;  N0 : 0 < Norm0;  small : Eup < 1000
  obtain ⟨l, hl⟩ : ∃ l : ℝ, l ^ 2 = 1 / Norm0 := ⟨√(1 / Norm0), Real.sq_sqrt (by positivity)⟩
  have nl : ‖(l : ℂ)‖ ^ 2 = 1 / Norm0 := by rw [norm_real, Real.norm_eq_abs, sq_abs, hl]
  have g0 : 0 ≤ g := by norm_num [g]
  have ok (q) (hq : q < NT) : flag q = 0 := by
    have a := single_le_sum (f := flag) (fun q _ => by unfold flag; positivity) (mem_range.2 hq)
    --> a : flag q ≤ ∑ x ∈ range NT, flag x
    have := (a.trans ((le_add_of_nonneg_left (by positivity)).trans (Eup_eq ha F).ge)).trans_lt small
    --> this : flag q < 1000
    unfold flag at this ⊢; split_ifs at this ⊢; rfl; /-> h✝ : ¬(∑ p ∈ range NA, ‖RR (ang NT q) (ang NA p)‖ ^ 2) / ↑NA ≤ tol;  this : 1000 < 1000  ⊢ 1000 = 0 -/ linarith
  have E : En g Om beta ((l : ℂ) • Psi ha) = Eup := by rw [En_smul, nl, Eup_eq ha F, rcongr ok, sum_const_zero]; /-> ⊢ 1 / Norm0 * (‖(Hm Om beta) (Psi ha)‖ ^ 2 / 2) + (1 / Norm0) ^ 2 * (g / 2 * ‖rho (Psi ha) (Psi ha)‖ ^ 2) = ‖(Hm Om beta) (Psi ha)‖ ^ 2 / 2 / Norm0 + g / 2 * ‖rho (Psi ha) (Psi ha)‖ ^ 2 / Norm0 ^ 2 + 0 -/ ring
  refine ⟨(l : ℂ) • Psi ha, by rw [J_smul, nl, Psi_norm ha F]; field_simp, E, fun η => ?_⟩
  --> η : ↥V  ⊢ firstVar g Om beta mu (↑l • Psi ha) η ^ 2 ≤ Res0 / Norm0 * ‖J η‖ ^ 2
  obtain ⟨s, W⟩ := Psi_weak ha (beta_sq F)
  --> s : S (-2) HPsi
  --> W : ∀ (b : ↥V), inner ℂ ((Hm Om beta) (Psi ha)) ((Hm Om beta) b) = 2 * inner ℂ (T HPsi) (J b)
  have s3 : S (-2) fun z => conj ((Psi ha).1 z) * (Psi ha).1 z * (Psi ha).1 z := (srho _ _).mul (s4 _)
  have r1 : inner ℂ (rho (Psi ha) (Psi ha)) (rho (Psi ha) η) = inner ℂ (T fun z => conj ((Psi ha).1 z) * (Psi ha).1 z * (Psi ha).1 z) (J η) := by
    refine (T_inner (srho _ _) (srho _ _)).trans (Eq.trans ?_ (T_inner s3 (s2 η)).symm); congr 1; ext z; simp; /-> z : ℂ  ⊢ ↑(Psi ha) z * (starRingEnd ℂ) (↑(Psi ha) z) * ((starRingEnd ℂ) (↑(Psi ha) z) * ↑η z) = ↑(Psi ha) z * (starRingEnd ℂ) (↑(Psi ha) z) * (starRingEnd ℂ) (↑(Psi ha) z) * ↑η z -/ ring
  have r2 : inner ℂ (rho (Psi ha) (Psi ha)) (rho η (Psi ha)) = conj (inner ℂ (rho (Psi ha) (Psi ha)) (rho (Psi ha) η)) := by
    simp only [rho, T_inner (srho _ _) (srho _ _), ← integral_conj]; congr 1; ext z; simp; /-> z : ℂ  ⊢ ↑(Psi ha) z * (starRingEnd ℂ) (↑(Psi ha) z) * ((starRingEnd ℂ) (↑η z) * ↑(Psi ha) z) = (starRingEnd ℂ) (↑(Psi ha) z) * ↑(Psi ha) z * (↑(Psi ha) z * (starRingEnd ℂ) (↑η z)) -/ ring
  have : firstVar g Om beta mu ((l : ℂ) • Psi ha) η = 2 * l * (inner ℂ (T (resid ha)) (J η)).re := by
    unfold resid
    --> ⊢ … = 2 * l * (inner ℂ (T fun z => HPsi z + (↑(-mu) * ↑(Psi ha) z + ↑(g / Norm0) * ((starRingEnd ℂ) (↑(Psi ha) z) * ↑(Psi ha) z * ↑(Psi ha) z))) (J η)).re
    rw [T_add s (((s2 _).cmul _).add (s3.cmul _)), T_add ((s2 _).cmul _) (s3.cmul _), T_smul (s2 _), T_smul s3, show T (Psi ha).1 = J (Psi ha) from rfl]
    --> ⊢ … = 2 * l * (inner ℂ (T HPsi + (↑(-mu) • J (Psi ha) + ↑(g / Norm0) • T fun z => … * ↑(Psi ha) z)) (J η)).re
    simp only [firstVar, map_smul, rho_smul_left, rho_smul_right, inner_add_left, inner_add_right, inner_smul_left, inner_smul_right, conj_ofReal, W, r2, r1,
      add_re, re_ofReal_mul, conj_re, show ∀ z : ℂ, (2 * z).re = 2 * z.re by simp, show g / Norm0 = g * l ^ 2 by rw [hl]; /-> ⊢ g / Norm0 = g * (1 / Norm0) -/ ring]
    ring
  have c := pow_le_pow_left₀ (abs_nonneg _) ((abs_re_le_norm _).trans (norm_inner_le_norm (𝕜 := ℂ) (T (resid ha)) (J η))) 2
  --> c : |(inner ℂ (T (resid ha)) (J η)).re| ^ 2 ≤ (‖T (resid ha)‖ * ‖J η‖) ^ 2
  rw [sq_abs, mul_pow] at c
  --> c : (inner ℂ (T (resid ha)) (J η)).re ^ 2 ≤ ‖T (resid ha)‖ ^ 2 * ‖J η‖ ^ 2
  have c := mul_le_mul_of_nonneg_left (c.trans (mul_le_mul_of_nonneg_right (Psi_res ha F ok) (sq_nonneg _))) (sq_nonneg l)
  --> c : l ^ 2 * (inner ℂ (T (resid ha)) (J η)).re ^ 2 ≤ l ^ 2 * (aa ^ 2 * (2 * π ^ 2 * tol) * ‖J η‖ ^ 2)
  rw [this, show Res0 / Norm0 = Res0 * l ^ 2 by rw [hl]; ring, Res0]; /-> ⊢ (2 * l * (inner ℂ (T (resid ha)) (J η)).re) ^ 2 ≤ 4 * (aa ^ 2 * (2 * π ^ 2 * tol)) * l ^ 2 * ‖J η‖ ^ 2 -/ linarith

/-- A normalised state of energy `Eup` that nearly solves the Gross–Pitaevskii equation. -/
theorem trial : ∃ (a : V) (μ : ℝ), μ ≤ mu + 1 / 1000 ∧ ‖J a‖ ^ 2 = 1 ∧ En g Om beta a = Eup ∧ μ = En g Om beta a + g / 2 * ‖rho a a‖ ^ 2 ∧
    ∀ η, firstVar g Om beta μ a η ^ 2 ≤ 4 * (Res0 / Norm0) * ‖J η‖ ^ 2 := by
  obtain ⟨a, a1, a2, a3⟩ := trial0 F
  --> a : ↥V;  a1 : ‖J a‖ ^ 2 = 1;  a2 : En g Om beta a = Eup
  --> a3 : ∀ (η : ↥V), firstVar g Om beta mu a η ^ 2 ≤ Res0 / Norm0 * ‖J η‖ ^ 2
  obtain ⟨-, -, ⟨N0, R0, -, -, -, -, -, -, -, -, small⟩, -⟩ := more F
  --> N0 : 0 < Norm0;  R0 : 0 < Res0;  small : Res0 / Norm0 ≤ (1 / 1000) ^ 2
  obtain ⟨μ, hμ⟩ : ∃ μ, μ = En g Om beta a + g / 2 * ‖rho a a‖ ^ 2 := ⟨_, rfl⟩
  have d := a3 a
  --> d : firstVar g Om beta mu a a ^ 2 ≤ Res0 / Norm0 * ‖J a‖ ^ 2
  rw [show firstVar g Om beta mu a a = 2 * (μ - mu) by simp only [firstVar, inner_add_right, add_re, ← norm_re, a1, hμ, En]; ring, a1, mul_one] at d
  --> d : (2 * (μ - mu)) ^ 2 ≤ Res0 / Norm0
  refine ⟨a, μ, by linarith [le_of_sq_le_sq (d.trans small) (by norm_num)], a1, a2, hμ, fun η => ?_⟩
  --> η : ↥V
  have c := pow_le_pow_left₀ (abs_nonneg _) ((abs_re_le_norm _).trans (norm_inner_le_norm (𝕜 := ℂ) (J a) (J η))) 2
  --> c : |(inner ℂ (J a) (J η)).re| ^ 2 ≤ (‖J a‖ * ‖J η‖) ^ 2
  rw [sq_abs, mul_pow, a1, one_mul] at c
  --> c : (inner ℂ (J a) (J η)).re ^ 2 ≤ ‖J η‖ ^ 2
  rw [show firstVar g Om beta μ a η = firstVar g Om beta mu a η - 2 * (μ - mu) * (inner ℂ (J a) (J η)).re by unfold firstVar; /-> ⊢ (inner ℂ ((Hm Om beta) a) ((Hm Om beta) η)).re + g * (inner ℂ (rho a a) (rho a η + rho η a)).re - 2 * μ * (inner ℂ (J a) (J η)).re = (inner ℂ ((Hm Om beta) a) ((Hm Om beta) η)).re + g * (inner ℂ (rho a a) (rho a η + rho η a)).re - 2 * mu * (inner ℂ (J a) (J η)).re - … -/ ring]
  --> ⊢ (firstVar g Om beta mu a η - 2 * (μ - mu) * (inner ℂ (J a) (J η)).re) ^ 2 ≤ 4 * (Res0 / Norm0) * ‖J η‖ ^ 2
  linarith [a3 η, mul_le_mul d c (sq_nonneg _) (by positivity), sq_nonneg (firstVar g Om beta mu a η + 2 * (μ - mu) * (inner ℂ (J a) (J η)).re)]

end GP
end

/-! # States of nearly minimal energy lie near one orbit, so the local argument gives the sharp bound -/
noncomputable section
namespace GP
open MeasureTheory Complex ComplexConjugate Finset Numerics

def Gz (α τ : Circle) (ψ : V) : V := (α : ℂ) • rot τ ψ
lemma Gz_J (α τ ψ) : ‖J (Gz α τ ψ)‖ ^ 2 = ‖J ψ‖ ^ 2 := by rw [Gz, J_smul, J_rot, Circle.norm_coe]; /-> ⊢ 1 ^ 2 * ‖J ψ‖ ^ 2 = ‖J ψ‖ ^ 2 -/ simp
lemma Gz_En (α τ ψ) : En g Om beta (Gz α τ ψ) = En g Om beta ψ := by rw [Gz, En_smul, ← En_rot _ _ _ τ, Circle.norm_coe, En]; /-> ⊢ 1 ^ 2 * (‖(Hm Om beta) (rot τ ψ)‖ ^ 2 / 2) + (1 ^ 2) ^ 2 * (g / 2 * ‖rho (rot τ ψ) (rot τ ψ)‖ ^ 2) = ‖(Hm Om beta) (rot τ ψ)‖ ^ 2 / 2 + g / 2 * ‖rho (rot τ ψ) (rot τ ψ)‖ ^ 2 -/ simp

variable (F : Facts)

lemma us_rot {l} (hl : l < M) (τ : Circle) (ψ : V) : us F l (rot τ ψ) = (τ : ℂ) ^ mi (ml l) * us F l ψ := by
  obtain ⟨hc, ha, -⟩ := (f6 F).1 l hl
  --> hc : ml l < NM;  ha : la l < nr (ml l)
  have c (n) : cf F (ml l) n (rot τ ψ) = (τ : ℂ) ^ mi (ml l) * cf F (ml l) n ψ := by
    rw [cf, coef_int, coef_int, ← integral_const_mul]
    --> ⊢ ∫ (z : ℂ), (starRingEnd ℂ) (hfun w (mi (ml l)) n z) * ↑(rot τ ψ) z = ∫ (a : ℂ), ↑τ ^ mi (ml l) * ((starRingEnd ℂ) (hfun w (mi (ml l)) n a) * ↑ψ a)
    refine Eq.trans ?_ (int_rot τ _); congr 1; ext z
    --> z : ℂ  ⊢ … = ↑τ ^ mi (ml l) * ((starRingEnd ℂ) (hfun w (mi (ml l)) n (↑τ * z)) * ↑ψ (↑τ * z))
    have : (τ : ℂ) ^ mi (ml l) * conj ((τ : ℂ) ^ mi (ml l)) = 1 := by rw [mul_conj', norm_zpow, Circle.norm_coe]; /-> ⊢ ↑(1 ^ mi (ml l)) ^ 2 = 1 -/ simp
    rw [(hfun_md _ _ _).rot, map_mul, ← mul_assoc, ← mul_assoc, this, one_mul]; /-> ⊢ … = (starRingEnd ℂ) (hfun w (mi (ml l)) n z) * ↑ψ (↑τ * z) -/ rfl
  have := (G_le F hc fun a => xs F (ml l) a (rot τ ψ) - (τ : ℂ) ^ mi (ml l) * xs F (ml l) a ψ).trans_eq (sum_eq_zero fun n hn => by
    --> n : ℕ;  hn : n ∈ range (nr (ml l))
    --> ⊢ ‖∑ a ∈ range (nr (ml l)), ↑(G (ml l) a n) * ((xs F (ml l) a) (rot τ ψ) - ↑τ ^ mi (ml l) * (xs F (ml l) a) ψ)‖ ^ 2 = 0
    simp only [mul_sub, sum_sub_distrib, mul_left_comm (G _ _ _ : ℂ), ← mul_sum, ← xs_spec F hc _ n (mem_range.1 hn), c]; /-> ⊢ ‖↑τ ^ mi (ml l) * (cf F (ml l) n) ψ - ↑τ ^ mi (ml l) * (cf F (ml l) n) ψ‖ ^ 2 = 0 -/ simp)
  --> this : ∑ a ∈ range (nr (ml l)), ‖(xs F (ml l) a) (rot τ ψ) - ↑τ ^ mi (ml l) * (xs F (ml l) a) ψ‖ ^ 2 ≤ 0
  simpa [sub_eq_zero, us] using (sum_eq_zero_iff_of_nonneg fun _ _ => sq_nonneg _).1 (this.antisymm (by positivity)) _ (mem_range.2 ha)

def Cone (ψ : V) : Prop := ∀ p < NV, ∃ r : ℝ, 0 ≤ r ∧ us F p ψ = r

lemma exists_gauge (ψ : V) : ∃ α τ, Cone F (Gz α τ ψ) := by
  obtain ⟨-, -, ⟨-, -, -, -, -, -, v1, v2, v3, -⟩, -⟩ := more F
  --> v1 : NV ≤ NO;  v2 : NV ≤ 2;  v3 : NV = 1 ∨ ml 0 ≠ ml 1
  have := (f2 F).2.2.2.2.2.2.2.2
  --> this : NO ≤ M
  obtain ⟨a, t, h⟩ : ∃ a t : ℝ, ∀ p < NV, a + mi (ml p) * t = -arg (us F p ψ) := by
    let t := (arg (us F 0 ψ) - arg (us F 1 ψ)) / (mi (ml 1) - mi (ml 0))
    refine ⟨-arg (us F 0 ψ) - mi (ml 0) * t, t, fun p hp => ?_⟩
    --> p : ℕ;  hp : p < NV  ⊢ -((us F 0) ψ).arg - ↑(mi (ml 0)) * t + ↑(mi (ml p)) * t = -((us F p) ψ).arg
    obtain rfl | rfl : p = 0 ∨ p = 1 := by omega
    --> ⊢ -((us F 0) ψ).arg - ↑(mi (ml 0)) * t + ↑(mi (ml 0)) * t = -((us F 0) ψ).arg
    · ring
    --> ⊢ -((us F 0) ψ).arg - ↑(mi (ml 0)) * t + ↑(mi (ml 1)) * t = -((us F 1) ψ).arg
    have : (mi (ml 1) - mi (ml 0) : ℝ) ≠ 0 := by norm_cast; unfold mi; /-> ⊢ ¬↑(ml 1) - ↑M0 - (↑(ml 0) - ↑M0) = 0 -/ omega
    simp only [t]; field_simp; /-> ⊢ -(((us F 0) ψ).arg * (↑(mi (ml 1)) - ↑(mi (ml 0)))) - ↑(mi (ml 0)) * (((us F 0) ψ).arg - ((us F 1) ψ).arg) + (((us F 0) ψ).arg - ((us F 1) ψ).arg) * ↑(mi (ml 1)) = -(((us F 1) ψ).arg * (↑(mi (ml 1)) - ↑(mi (ml 0)))) -/ ring
  refine ⟨Circle.exp a, Circle.exp t, fun p hp => ⟨‖us F p ψ‖, norm_nonneg _, ?_⟩⟩
  --> p : ℕ;  hp : p < NV  ⊢ (us F p) (Gz (Circle.exp a) (Circle.exp t) ψ) = ↑‖(us F p) ψ‖
  rw [Gz, map_smul, us_rot F (by omega), smul_eq_mul, Circle.coe_exp, Circle.coe_exp, ← exp_int_mul, ← mul_assoc, ← exp_add]
  --> ⊢ cexp (↑a * I + ↑(mi (ml p)) * (↑t * I)) * (us F p) ψ = ↑‖(us F p) ψ‖
  have e := congrArg ofReal (h p hp)
  --> e : ↑(a + ↑(mi (ml p)) * t) = ↑(-((us F p) ψ).arg)
  conv_lhs => rw [← norm_mul_exp_arg_mul_I (us F p ψ), mul_left_comm, ← exp_add]
  --> ⊢ ↑‖(us F p) ψ‖ * cexp (↑a * I + ↑(mi (ml p)) * (↑t * I) + ↑((us F p) ψ).arg * I) = ↑‖(us F p) ψ‖
  rw [show a * I + mi (ml p) * (t * I) + arg (us F p ψ) * I = 0 by push_cast at e; linear_combination I * e]; /-> ⊢ ↑‖(us F p) ψ‖ * cexp 0 = ↑‖(us F p) ψ‖ -/ simp

lemma near {ψ : V} (hψ : ‖J ψ‖ ^ 2 = 1) (hc : Cone F ψ) (hE : En g Om beta ψ ≤ Elow + sig ^ 2) :
    1 - ∑ j ∈ range NO, ‖us F j ψ‖ ^ 2 ≤ b0 ∧ ∀ p < NO, ‖us F p ψ - amp p‖ ≤ err p := by
  obtain ⟨-, -, ⟨-, -, k0, -, -, v0, v1, -⟩, A, B, C, -⟩ := more F
  --> k0 : 0 < kap;  v0 : 0 < NV;  v1 : NV ≤ NO
  --> A : ∀ p < NO, 0 < kc p ∧ 0 ≤ rad p ∧ sig ^ 2 ≤ kc p * rad p ^ 2 ∧ 0 ≤ err p
  --> B : ∀ p < NV, err p < amp p ∧ x0 ≤ (amp p - err p) ^ 2 ∧ rad p + |cl p| * b0 + |cl p - amp p ^ 2| ≤ err p * (2 * amp p - err p)
  --> C : ∀ p < NO, p < NV ∨ cp p < p ∧ cq p < p ∧ rad p + |cl p| * (err (cq p) * (|amp (cp p)| + err (cp p)) + |amp (cq p)| * err (cp p)) + |cl p * amp (cq p) * amp (cp p) - amp 0 * amp p| + err 0 * |amp p| ≤ (amp 0 - err 0) * err p
  have NM := (f2 F).2.2.2.2.2.2.2.2
  --> NM : NO ≤ M
  have G := global_bound F ψ hψ
  --> G : Elow + kap * (1 - ∑ j ∈ range NO, ‖(us F j) ψ‖ ^ 2) + ∑ p ∈ range NO, kc p * ‖quadric (fun x => (us F x) ψ) p‖ ^ 2 ≤ En g Om beta ψ
  have n1 := us_NO F ψ
  --> n1 : ∑ j ∈ range NO, ‖(us F j) ψ‖ ^ 2 ≤ ∑ j ∈ range M, ‖(us F j) ψ‖ ^ 2
  have n2 := (us_le F ψ).trans_eq hψ
  --> n2 : ∑ j ∈ range M, ‖(us F j) ψ‖ ^ 2 ≤ 1
  have nn (p) (hp : p ∈ range NO) := mul_nonneg (A p (mem_range.1 hp)).1.le (sq_nonneg ‖quadric (us F · ψ) p‖)
  --> nn : ∀ p ∈ range NO, 0 ≤ kc p * ‖quadric (fun x => (us F x) ψ) p‖ ^ 2
  have hb : 1 - ∑ j ∈ range NO, ‖us F j ψ‖ ^ 2 ≤ b0 := by rw [b0, le_div_iff₀ k0]; /-> ⊢ (1 - ∑ j ∈ range NO, ‖(us F j) ψ‖ ^ 2) * kap ≤ sig ^ 2 -/ linarith [sum_nonneg nn]
  refine ⟨hb, fun p => ?_⟩
  --> p : ℕ  ⊢ p < NO → ‖(us F p) ψ - ↑(amp p)‖ ≤ err p
  induction p using Nat.strong_induction_on with
  | _ p ih =>
  --> ih : ∀ m < p, m < NO → ‖(us F m) ψ - ↑(amp m)‖ ≤ err m
  intro hp
  --> hp : p < NO
  obtain ⟨a1, a2, a3, a4⟩ := A p hp
  --> a1 : 0 < kc p;  a2 : 0 ≤ rad p;  a3 : sig ^ 2 ≤ kc p * rad p ^ 2;  a4 : 0 ≤ err p
  have hq : ‖quadric (us F · ψ) p‖ ≤ rad p := le_of_sq_le_sq (le_of_mul_le_mul_left (by
    --> ⊢ kc p * ‖quadric (fun x => (us F x) ψ) p‖ ^ 2 ≤ kc p * rad p ^ 2
    linarith [single_le_sum nn (mem_range.2 hp), mul_nonneg k0.le (sub_nonneg.2 (n1.trans n2))]) a1) a2
  have ks {a} (h : a < M) (x : ℕ → ℂ) := kron_sumc (x := x) h
  --> ks : ∀ {a : ℕ}, a < M → ∀ (x : ℕ → ℂ), ∑ i ∈ range M, ↑(kron a i) * x i = x a
  by_cases h : p < NV
  --> h : p < NV
  · obtain ⟨r, r0, hr⟩ := hc p h
    --> r : ℝ;  r0 : 0 ≤ r;  hr : (us F p) ψ = ↑r
    obtain ⟨b1, -, b2⟩ := B p h
    --> b1 : err p < amp p;  b2 : rad p + |cl p| * b0 + |cl p - amp p ^ 2| ≤ err p * (2 * amp p - err p)
    have : quadric (us F · ψ) p = (r ^ 2 - cl p * ∑ j ∈ range M, ‖us F j ψ‖ ^ 2 : ℝ) := by
      simp only [quadric, cv, if_pos h]; push_cast
      --> ⊢ ∑ x ∈ range M, ∑ x_1 ∈ range M, (↑(kron p x) * ↑(kron p x_1) - ↑(cl p) * ↑(kron x x_1)) * ((starRingEnd ℂ) ((us F x) ψ) * (us F x_1) ψ) = ↑r ^ 2 - ↑(cl p) * ∑ x ∈ range M, ↑‖(us F x) ψ‖ ^ 2
      simp only [sub_mul, sum_sub_distrib, mul_assoc, ← mul_sum, ks (show p < M by omega), hr, conj_ofReal, ← sq]
      --> ⊢ ↑r ^ 2 - ↑(cl p) * ∑ i ∈ range M, ∑ i_1 ∈ range M, ↑(kron i i_1) * ((starRingEnd ℂ) ((us F i) ψ) * (us F i_1) ψ) = …
      congr 2; /-> ⊢ … = ∑ x ∈ range M, ↑‖(us F x) ψ‖ ^ 2 -/ exact rcongr fun j hj => by rw [ks hj, conj_mul']
    rw [this, norm_real, Real.norm_eq_abs, abs_le] at hq
    --> hq : -rad p ≤ r ^ 2 - cl p * ∑ j ∈ range M, ‖(us F j) ψ‖ ^ 2 ∧ r ^ 2 - cl p * ∑ j ∈ range M, ‖(us F j) ψ‖ ^ 2 ≤ rad p
    generalize ∑ j ∈ range M, ‖us F j ψ‖ ^ 2 = n at *
    --> n : ℝ;  n1 : ∑ j ∈ range NO, ‖(us F j) ψ‖ ^ 2 ≤ n;  n2 : n ≤ 1
    --> hq : -rad p ≤ r ^ 2 - cl p * n ∧ r ^ 2 - cl p * n ≤ rad p
    --> this : quadric (fun x => (us F x) ψ) p = ↑(r ^ 2 - cl p * n)
    have c1 := abs_le.1 (show |cl p * (1 - n)| ≤ |cl p| * b0 by rw [abs_mul, abs_of_nonneg (sub_nonneg.2 n2)]; gcongr; /-> ⊢ 1 - n ≤ b0 -/ linarith)
    --> c1 : -(|cl p| * b0) ≤ cl p * (1 - n) ∧ cl p * (1 - n) ≤ |cl p| * b0
    have c2 := abs_le.1 (le_refl |cl p - amp p ^ 2|)
    --> c2 : -|cl p - amp p ^ 2| ≤ cl p - amp p ^ 2 ∧ cl p - amp p ^ 2 ≤ |cl p - amp p ^ 2|
    rw [hr, ← ofReal_sub, norm_real, Real.norm_eq_abs, abs_le]
    --> ⊢ -err p ≤ r - amp p ∧ r - amp p ≤ err p
    have lo : amp p - err p ≤ r := le_of_sq_le_sq (by linarith) r0
    have hi : r ≤ amp p + err p := le_of_sq_le_sq (by linarith [sq_nonneg (err p)]) (by linarith)
    constructor <;> linarith
  --> h : ¬p < NV
  obtain ⟨c1, c2, c3⟩ := (C p hp).resolve_left h
  --> c1 : cp p < p;  c2 : cq p < p
  --> c3 : rad p + |cl p| * (err (cq p) * (|amp (cp p)| + err (cp p)) + |amp (cq p)| * err (cp p)) + |cl p * amp (cq p) * amp (cp p) - amp 0 * amp p| + err 0 * |amp p| ≤ (amp 0 - err 0) * err p
  have : quadric (us F · ψ) p = conj (us F 0 ψ) * us F p ψ - cl p * (conj (us F (cq p) ψ) * us F (cp p) ψ) := by
    simp only [quadric, cv, if_neg h]; push_cast
    --> ⊢ ∑ x ∈ range M, ∑ x_1 ∈ range M, (↑(kron 0 x) * ↑(kron p x_1) - ↑(cl p) * (↑(kron (cq p) x) * ↑(kron (cp p) x_1))) * ((starRingEnd ℂ) ((us F x) ψ) * (us F x_1) ψ) = …
    simp only [sub_mul, sum_sub_distrib, mul_assoc, ← mul_sum, ks (show p < M by omega), ks (show 0 < M by omega),
      ks (show cp p < M by omega), ks (show cq p < M by omega)]
  rw [this] at hq
  --> hq : ‖(starRingEnd ℂ) ((us F 0) ψ) * (us F p) ψ - ↑(cl p) * ((starRingEnd ℂ) ((us F (cq p)) ψ) * (us F (cp p)) ψ)‖ ≤ rad p
  have cj {q} (h : q < p) : ‖conj (us F q ψ) - amp q‖ ≤ err q := by rw [← norm_conj]; /-> ⊢ ‖(starRingEnd ℂ) ((starRingEnd ℂ) ((us F q) ψ) - ↑(amp q))‖ ≤ err q -/ simpa using ih q h (by omega)
  have i0 := cj (q := 0) (by omega)
  --> i0 : ‖(starRingEnd ℂ) ((us F 0) ψ) - ↑(amp 0)‖ ≤ err 0
  have i1 := cj c2
  --> i1 : ‖(starRingEnd ℂ) ((us F (cq p)) ψ) - ↑(amp (cq p))‖ ≤ err (cq p)
  have i2 := ih _ c1 (by omega)
  --> i2 : ‖(us F (cp p)) ψ - ↑(amp (cp p))‖ ≤ err (cp p)
  generalize conj (us F 0 ψ) = x, conj (us F (cq p) ψ) = y, us F (cp p) ψ = z, us F p ψ = u at hq i0 i1 i2 ⊢
  --> x y z u : ℂ;  hq : ‖x * u - ↑(cl p) * (y * z)‖ ≤ rad p;  i0 : ‖x - ↑(amp 0)‖ ≤ err 0
  --> i1 : ‖y - ↑(amp (cq p))‖ ≤ err (cq p);  i2 : ‖z - ↑(amp (cp p))‖ ≤ err (cp p)
  --> ⊢ ‖u - ↑(amp p)‖ ≤ err p
  have lo : amp 0 - err 0 ≤ ‖x‖ := by
    have := norm_sub_norm_le (amp 0 : ℂ) x; rw [norm_sub_rev, norm_real] at this; /-> this : ‖amp 0‖ - ‖x‖ ≤ ‖x - ↑(amp 0)‖ -/ linarith [Real.le_norm_self (amp 0)]
  refine le_of_mul_le_mul_left (((mul_le_mul_of_nonneg_right lo (norm_nonneg _)).trans ?_).trans c3) (sub_pos.2 (B 0 v0).1)
  --> ⊢ ‖x‖ * ‖u - ↑(amp p)‖ ≤ rad p + |cl p| * (err (cq p) * (|amp (cp p)| + err (cp p)) + |amp (cq p)| * err (cp p)) + |cl p * amp (cq p) * amp (cp p) - amp 0 * amp p| + err 0 * |amp p|
  have nr (r : ℝ) : ‖(r : ℂ)‖ ≤ |r| := (norm_real r).le
  rw [← norm_mul, show x * (u - amp p) = (x * u - cl p * (y * z)) + cl p * ((y - amp (cq p)) * (amp (cp p) + (z - amp (cp p))) +
    amp (cq p) * (z - amp (cp p))) + (cl p * amp (cq p) * amp (cp p) - amp 0 * amp p : ℝ) - (x - amp 0) * amp p by push_cast; /-> ⊢ x * (u - ↑(amp p)) = … + (↑(cl p) * ↑(amp (cq p)) * ↑(amp (cp p)) - ↑(amp 0) * ↑(amp p)) - (x - ↑(amp 0)) * ↑(amp p) -/ ring]
  --> ⊢ ‖x * u - ↑(cl p) * (y * z) + ↑(cl p) * ((y - ↑(amp (cq p))) * (↑(amp (cp p)) + (z - ↑(amp (cp p)))) + ↑(amp (cq p)) * (z - ↑(amp (cp p)))) + ↑(cl p * amp (cq p) * amp (cp p) - amp 0 * amp p) - (x - ↑(amp 0)) * ↑(amp p)‖ ≤ …
  exact norm_sub_le_of_le (norm_add_le_of_le (norm_add_le_of_le hq (norm_mul_le_of_le (nr _) (norm_add_le_of_le
    (norm_mul_le_of_le i1 (norm_add_le_of_le (nr _) i2)) (norm_mul_le_of_le (nr _) i2)))) (nr _)) (norm_mul_le_of_le i0 (nr _))

lemma close {ψ φ : V} (hψ : ‖J ψ‖ ^ 2 = 1) (hφ : ‖J φ‖ ^ 2 = 1) (c1 : Cone F ψ) (c2 : Cone F φ)
    (e1 : En g Om beta ψ ≤ Elow + sig ^ 2) (e2 : En g Om beta φ ≤ Elow + sig ^ 2) : ‖J (ψ - φ)‖ ^ 2 < 0.97 * x0 := by
  obtain ⟨a1, a2⟩ := near F hψ c1 e1
  --> a1 : 1 - ∑ j ∈ range NO, ‖(us F j) ψ‖ ^ 2 ≤ b0;  a2 : ∀ p < NO, ‖(us F p) ψ - ↑(amp p)‖ ≤ err p
  obtain ⟨b1, b2⟩ := near F hφ c2 e2
  --> b1 : 1 - ∑ j ∈ range NO, ‖(us F j) φ‖ ^ 2 ≤ b0;  b2 : ∀ p < NO, ‖(us F p) φ - ↑(amp p)‖ ≤ err p
  have s := (us_NO F (ψ + φ)).trans (us_le F _)
  --> s : ∑ j ∈ range NO, ‖(us F j) (ψ + φ)‖ ^ 2 ≤ ‖J (ψ + φ)‖ ^ 2
  have t : ∑ p ∈ range NO, (2 * ‖us F p ψ‖ ^ 2 + 2 * ‖us F p φ‖ ^ 2) ≤ ∑ p ∈ range NO, (‖us F p (ψ + φ)‖ ^ 2 + 4 * err p ^ 2) := rmono fun p hp => by
    --> p : ℕ;  hp : p < NO
    --> ⊢ 2 * ‖(us F p) ψ‖ ^ 2 + 2 * ‖(us F p) φ‖ ^ 2 ≤ ‖(us F p) (ψ + φ)‖ ^ 2 + 4 * err p ^ 2
    have := pow_le_pow_left₀ (norm_nonneg _) (norm_sub_le_of_le (a2 p hp) (b2 p hp)) 2
    --> this : ‖(us F p) ψ - ↑(amp p) - ((us F p) φ - ↑(amp p))‖ ^ 2 ≤ (err p + err p) ^ 2
    rw [sub_sub_sub_cancel_right, norm_sub_sq (𝕜 := ℂ)] at this
    --> this : ‖(us F p) ψ‖ ^ 2 - 2 * RCLike.re (inner ℂ ((us F p) ψ) ((us F p) φ)) + ‖(us F p) φ‖ ^ 2 ≤ (err p + err p) ^ 2
    rw [map_add, norm_add_sq (𝕜 := ℂ)]; /-> ⊢ … ≤ ‖(us F p) ψ‖ ^ 2 + 2 * RCLike.re (inner ℂ ((us F p) ψ) ((us F p) φ)) + ‖(us F p) φ‖ ^ 2 + 4 * err p ^ 2 -/ linarith
  simp only [sum_add_distrib, ← mul_sum] at t
  --> t : 2 * ∑ i ∈ range NO, ‖(us F i) ψ‖ ^ 2 + 2 * ∑ i ∈ range NO, ‖(us F i) φ‖ ^ 2 ≤ ∑ x ∈ range NO, ‖(us F x) (ψ + φ)‖ ^ 2 + 4 * ∑ i ∈ range NO, err i ^ 2
  rw [map_add J, norm_add_sq (𝕜 := ℂ) (J ψ)] at s
  --> s : ∑ j ∈ range NO, ‖(us F j) (ψ + φ)‖ ^ 2 ≤ ‖J ψ‖ ^ 2 + 2 * RCLike.re (inner ℂ (J ψ) (J φ)) + ‖J φ‖ ^ 2
  rw [map_sub, norm_sub_sq (𝕜 := ℂ)]
  --> ⊢ ‖J ψ‖ ^ 2 - 2 * RCLike.re (inner ℂ (J ψ) (J φ)) + ‖J φ‖ ^ 2 < 0.97 * x0
  linarith [(more F).2.2.2.2.2.2.1.1]

include F

theorem sharp (ψ : V) (hψ : ‖J ψ‖ ^ 2 = 1) : Ebest ≤ En g Om beta ψ := by
  obtain ⟨a, μ, hμ, a1, a2, a3, a4⟩ := trial F
  --> a : ↥V;  μ : ℝ;  hμ : μ ≤ mu + 1 / 1000;  a1 : ‖J a‖ ^ 2 = 1;  a2 : En g Om beta a = Eup
  --> a3 : μ = En g Om beta a + g / 2 * ‖rho a a‖ ^ 2
  --> a4 : ∀ (η : ↥V), firstVar g Om beta μ a η ^ 2 ≤ 4 * (Res0 / Norm0) * ‖J η‖ ^ 2
  obtain ⟨-, -, ⟨N0, R0, -, c0, x1, -, v1, -⟩, -, B, -, ⟨-, hE⟩, -⟩ := more F
  --> N0 : 0 < Norm0;  R0 : 0 < Res0;  c0 : 0 < cc;  x1 : x0 ≤ 1 / 100;  v1 : NV ≤ NO
  --> B : ∀ p < NV, err p < amp p ∧ x0 ≤ (amp p - err p) ^ 2 ∧ rad p + |cl p| * b0 + |cl p - amp p ^ 2| ≤ err p * (2 * amp p - err p)
  --> hE : Eup + (2 * √(Res0 / Norm0) + cc * x0 + (g / 2 + 1) * (mu + 1 / 1000 + cc) * x0 ^ 2) ≤ Elow + sig ^ 2
  have g0 : 0 ≤ g := by norm_num [g]
  have e2 := Real.sq_sqrt (div_pos R0 N0).le
  --> e2 : √(Res0 / Norm0) ^ 2 = Res0 / Norm0
  rcases le_total Eup (En g Om beta ψ) with h | h
  --> h : Eup ≤ En g Om beta ψ
  · exact (sub_le_self _ (by positivity)).trans h
  --> h : En g Om beta ψ ≤ Eup
  obtain ⟨α, τ, ca⟩ := exists_gauge F a
  --> α τ : Circle;  ca : Cone F (Gz α τ a)
  obtain ⟨η, n1, n2, cb⟩ : ∃ η, ‖J (a + η)‖ ^ 2 = 1 ∧ En g Om beta (a + η) = En g Om beta ψ ∧ Cone F (Gz α τ (a + η)) := by
    obtain ⟨α', τ', c⟩ := exists_gauge F ψ
    --> α' τ' : Circle;  c : Cone F (Gz α' τ' ψ)
    refine ⟨Gz (α' / α) (τ' / τ) ψ - a, ?_⟩
    --> ⊢ ‖J (a + (Gz (α' / α) (τ' / τ) ψ - a))‖ ^ 2 = 1 ∧ En g Om beta (a + (Gz (α' / α) (τ' / τ) ψ - a)) = En g Om beta ψ ∧ Cone F (Gz α τ (a + (Gz (α' / α) (τ' / τ) ψ - a)))
    rw [add_sub_cancel, Gz_J, Gz_En]; refine ⟨hψ, rfl, ?_⟩
    --> ⊢ Cone F (Gz α τ (Gz (α' / α) (τ' / τ) ψ))
    convert c using 1; ext z
    --> z : ℂ  ⊢ ↑(Gz α τ (Gz (α' / α) (τ' / τ) ψ)) z = ↑(Gz α' τ' ψ) z
    have := α.coe_ne_zero; have := τ.coe_ne_zero
    --> this✝ : ↑α ≠ 0;  this : ↑τ ≠ 0
    simp only [Gz, rot, Submodule.coe_smul, Pi.smul_apply, smul_eq_mul, Circle.coe_div]; /-> ⊢ ↑α * (↑α' / ↑α * ↑ψ (↑τ' / ↑τ * (↑τ * z))) = ↑α' * ↑ψ (↑τ' * z) -/ field_simp
  have xp : 0 < x0 := by
    have : 0 ≤ b0 + ∑ p ∈ range NO, err p ^ 2 := by have := (f2 F).2.2.2.2.2.1; unfold b0; /-> this : 0 ≤ kap  ⊢ 0 ≤ sig ^ 2 / kap + ∑ p ∈ range NO, err p ^ 2 -/ positivity
    linarith [(more F).2.2.2.2.2.2.1.1]
  have m0 : 0 ≤ μ := by rw [a3, En]; /-> ⊢ 0 ≤ ‖(Hm Om beta) a‖ ^ 2 / 2 + g / 2 * ‖rho a a‖ ^ 2 + g / 2 * ‖rho a a‖ ^ 2 -/ positivity
  replace hE : Eup + (2 * √(Res0 / Norm0) + cc * x0 + (g / 2 + 1) * (μ + cc) * x0 ^ 2) ≤ Elow + sig ^ 2 := le_trans (by gcongr) hE
  have ea : Eup ≤ Elow + sig ^ 2 := (le_add_of_nonneg_right (by positivity)).trans hE
  have cl {φ : V} (h1 : ‖J φ‖ ^ 2 = 1) (h2 : Cone F (Gz α τ φ)) (h3 : En g Om beta φ ≤ Elow + sig ^ 2) : ‖J (φ - a)‖ ^ 2 < 0.97 * x0 := by
    rw [← Gz_J α τ, show Gz α τ (φ - a) = Gz α τ φ - Gz α τ a by ext z; /-> z : ℂ  ⊢ ↑(Gz α τ (φ - a)) z = ↑(Gz α τ φ - Gz α τ a) z -/ exact mul_sub _ _ _]
    --> ⊢ ‖J (Gz α τ φ - Gz α τ a)‖ ^ 2 < 0.97 * x0
    exact close F (by rwa [Gz_J]) (by rwa [Gz_J]) h2 ca (by rwa [Gz_En]) (by rwa [Gz_En, a2])
  have := local_bound (x := x0) g0 (Real.sqrt_nonneg (Res0 / Norm0)) c0 x1 a η a1 n1 a3 (e2.symm ▸ a4 η)
    (by have := cl n1 cb (by linarith); rw [add_sub_cancel_left] at this; linarith) fun t l l0 ht h1 h2 => cl h1 (fun p hp => by
      --> t l : ℝ;  l0 : 0 < l;  ht : t ^ 2 * ‖J η‖ ^ 2 = x0;  h1 : ‖J (↑l • (a + ↑t • η))‖ ^ 2 = 1
      --> h2 : En g Om beta (↑l • (a + ↑t • η)) ≤ En g Om beta a + (2 * √(Res0 / Norm0) + cc * x0 + (g / 2 + 1) * (μ + cc) * x0 ^ 2)
      --> p : ℕ;  hp : p < NV  ⊢ ∃ r, 0 ≤ r ∧ (us F p) (Gz α τ (↑l • (a + ↑t • η))) = ↑r
      obtain ⟨r, -, hr⟩ := ca p hp
      --> r : ℝ;  hr : (us F p) (Gz α τ a) = ↑r
      obtain ⟨s, -, hs⟩ := cb p hp
      --> s : ℝ;  hs : (us F p) (Gz α τ (a + η)) = ↑s
      have lin (t l : ℂ) : Gz α τ (l • (a + t • η)) = l • (Gz α τ a + t • Gz α τ η) := by
        ext z; simp only [Gz, rot, Submodule.coe_smul, Submodule.coe_add, Pi.smul_apply, Pi.add_apply, smul_eq_mul]; /-> z : ℂ  ⊢ ↑α * (l * (↑a (↑τ * z) + t * ↑η (↑τ * z))) = l * (↑α * ↑a (↑τ * z) + t * (↑α * ↑η (↑τ * z))) -/ ring
      have l1 := lin 1 1
      --> l1 : Gz α τ (1 • (a + 1 • η)) = 1 • (Gz α τ a + 1 • Gz α τ η)
      simp only [one_smul] at l1
      --> l1 : Gz α τ (a + η) = Gz α τ a + Gz α τ η
      rw [l1, map_add, hr, ← eq_sub_iff_add_eq', ← ofReal_sub] at hs
      --> hs : (us F p) (Gz α τ η) = ↑(s - r)
      have b := (single_le_sum (f := fun j => ‖us F j (Gz α τ η)‖ ^ 2) (fun _ _ => sq_nonneg _) (mem_range.2 (hp.trans_le v1))).trans
        ((us_NO F _).trans (us_le F _))
      --> b : ‖(us F p) (Gz α τ η)‖ ^ 2 ≤ ‖J (Gz α τ η)‖ ^ 2
      have n := (near F (by rwa [Gz_J]) ca (by rwa [Gz_En, a2])).2 p (hp.trans_le v1)
      --> n : ‖(us F p) (Gz α τ a) - ↑(amp p)‖ ≤ err p
      rw [hr, ← ofReal_sub, norm_real, Real.norm_eq_abs, abs_le] at n
      --> n : -err p ≤ r - amp p ∧ r - amp p ≤ err p
      simp only [hs, Gz_J, norm_real, Real.norm_eq_abs, sq_abs] at b
      --> b : (s - r) ^ 2 ≤ ‖J η‖ ^ 2
      have : -(t * (s - r)) ≤ amp p - err p := le_of_sq_le_sq (by
        --> ⊢ (-(t * (s - r))) ^ 2 ≤ (amp p - err p) ^ 2
        linarith [mul_le_mul_of_nonneg_left b (sq_nonneg t), (B p hp).2.1]) (by linarith [(B p hp).1])
      exact ⟨l * (r + t * (s - r)), mul_nonneg l0.le (by linarith), by rw [lin, map_smul, map_add, map_smul, hr, hs]; simp⟩) (by linarith)
  --> this : En g Om beta a - √(Res0 / Norm0) ^ 2 / cc ≤ En g Om beta (a + η)
  rwa [e2, a2, n2] at this

theorem claim_sharp {b : ℝ} (h : b ≤ Ebest) : Claim b := (claim_iff F b).2 fun ψ _ hψ => h.trans (sharp F ψ hψ)

theorem claim_upper {b : ℝ} (h : Eup < b) : ¬Claim b := fun H => by
  --> ⊢ False
  obtain ⟨a, μ, -, a1, a2, -⟩ := trial F
  --> a : ↥V;  μ : ℝ;  a1 : ‖J a‖ ^ 2 = 1;  a2 : En g Om beta a = Eup
  linarith [cutoff ((claim_iff F b).1 H) a a1]

end GP
end

theorem main : Facts → Claim (2.6148521823265027654363376051194187430928396182302591164818337177131807721524982745772712617512297136771548987622898596605149744370447916754917250527361041112321284449843294265569715115076521249740995771517043705853335003222777035737074261943037639231416545733816508470350108926966744298662016351110076781736089490088675248694978415646127365272303019430417820794989103483170780597432060432532329517549640841152379268607768133424641077742083515357375651603552941023491739660699298148305209691477369736821704613991806363491865540421403932580306607436714115830883719933721562484320) ∧ ¬Claim (2.6148521823265027654363376051194187430928396182302591164818337177131807721524982745772712617512297136771548987622898596605149744370447916754917250527361041112321284449843294265569715115076521249740995771517043705853335003222777035737074261943037639231416545733816508470350108926966744298662016351110076781736089490088675248694978415646127365272303019430417820794989103483170780597432060432532329517549640841152379268607768133424641077742083515357375651603552941023491739660699298148305209691477369736821704613991806363491865540421403932580306607436714115830883719933721573509802) :=
  fun F => ⟨GP.claim_sharp F F.2.2.2.2.2.2.2.2.2.2.2.2.2.2.2.2.2.2.2.2.2.2.1.1, GP.claim_upper F F.2.2.2.2.2.2.2.2.2.2.2.2.2.2.2.2.2.2.2.2.2.2.1.2⟩
```
